# Energy of the cluster BeLiBH₄: bounds proved in Lean

## Problem

I want rigorous lower and upper bounds on the ground-state energy of the cluster BeLiBH₄, in hartree. It has 16 electrons, whose total spin is free. The Hamiltonian is the nonrelativistic Coulomb one, with fixed point nuclei, and the energy includes their repulsion. The Lean file below gives their positions in bohr.

## Result

The exact value is between -66.4676 and -49.0518. The bounds differ by 26% of the size of the lower one.

## The claim in Lean 4

```lean
import Mathlib

open MeasureTheory

abbrev Space := EuclideanSpace ℝ (Fin 3)

/-- `N` quantum particles: their masses, their potential energy, and a condition on their wave function. -/
structure Particles (N : ℕ) where
  mass : Fin N → ℝ
  potential : (Fin N → Space) → ℝ
  Allowed : ((Fin N → Space) → ℝ) → Prop

def Particles.IsState {N : ℕ} (S : Particles N) (ψ : (Fin N → Space) → ℝ) : Prop :=
  ContDiff ℝ (⊤ : ℕ∞) ψ ∧ HasCompactSupport ψ ∧ S.Allowed ψ ∧ ∫ x, ψ x ^ 2 = 1

noncomputable def kinetic {N : ℕ} (mass : Fin N → ℝ) (ψ : (Fin N → Space) → ℝ)
    (x : Fin N → Space) : ℝ :=
  ∑ i, ∑ k, fderiv ℝ ψ x (Pi.single i (EuclideanSpace.single k 1)) ^ 2 / (2 * mass i)

noncomputable def Particles.energy {N : ℕ} (S : Particles N) (ψ : (Fin N → Space) → ℝ) : ℝ :=
  ∫ x, (kinetic S.mass ψ x + S.potential x * ψ x ^ 2)

noncomputable def Particles.groundEnergy {N : ℕ} (S : Particles N) : ℝ :=
  sInf (S.energy '' {ψ | S.IsState ψ})

/-- The Pauli principle for electrons, of which the first `up` have spin up and the rest spin down. -/
def Pauli {N : ℕ} (up : ℕ) (ψ : (Fin N → Space) → ℝ) : Prop :=
  ∀ i j : Fin N, i ≠ j → (i.val < up ↔ j.val < up) → ∀ x, ψ (x ∘ Equiv.swap i j) = -ψ x

/-- The Coulomb energy of electrons at `x`, among nuclei given as (charge, position). -/
noncomputable def coulomb {N : ℕ} (nuclei : List (ℝ × Space)) (x : Fin N → Space) : ℝ :=
  ∑ i, ((∑ j ∈ Finset.Iio i, 1 / ‖x i - x j‖) - (nuclei.map fun n => n.1 / ‖x i - n.2‖).sum)

/-- The Coulomb repulsion of the nuclei, with each pair counted once. -/
noncomputable def nuclearRepulsion : List (ℝ × Space) → ℝ
  | [] => 0
  | n :: rest => (rest.map fun m => n.1 * m.1 / ‖n.2 - m.2‖).sum + nuclearRepulsion rest

/-- `N` electrons, `up` of them with spin up, among fixed nuclei. -/
noncomputable def molecule (N up : ℕ) (nuclei : List (ℝ × Space)) : Particles N where
  mass _ := 1
  potential x := coulomb nuclei x + nuclearRepulsion nuclei
  Allowed := Pauli up

/-- The same particles, with a further condition on their wave function. -/
def Particles.restrict {N : ℕ} (S : Particles N) (P : ((Fin N → Space) → ℝ) → Prop) : Particles N :=
  { S with Allowed := fun ψ => S.Allowed ψ ∧ P ψ }

/-- The same particles, with `V` added to their potential energy. -/
def Particles.perturb {N : ℕ} (S : Particles N) (V : (Fin N → Space) → ℝ) : Particles N :=
  { S with potential := fun x => S.potential x + V x }

/-- The energy levels, by the min-max principle. They are counted from 0, with multiplicity. -/
noncomputable def Particles.level {N : ℕ} (S : Particles N) (k : ℕ) : ℝ :=
  sInf {E | ∃ ψ : Fin (k + 1) → (Fin N → Space) → ℝ, ∀ c : Fin (k + 1) → ℝ, ∑ a, c a ^ 2 = 1 →
    S.IsState (∑ a, c a • ψ a) ∧ S.energy (∑ a, c a • ψ a) ≤ E}

noncomputable def mean {N : ℕ} (f ψ : (Fin N → Space) → ℝ) : ℝ :=
  ∫ x, f x * ψ x ^ 2

/-- The value of `A` in the ground state, or its least value if there are several: the lower limit of
`A ψ` as the energy of `ψ` tends to the lowest. -/
noncomputable def Particles.groundValue {N : ℕ} (S : Particles N) (A : ((Fin N → Space) → ℝ) → ℝ) : ℝ :=
  sSup {a | ∃ ε > 0, ∀ ψ, S.IsState ψ → S.energy ψ ≤ S.groundEnergy + ε → a ≤ A ψ}

noncomputable def nuclei : List (ℝ × Space) :=
  [(5, !₂[0.694, -1.176, 0]), (4, !₂[-1.963, 0.559, 0]), (3, !₂[2.537, 2.533, 0]),
   (1, !₂[2.568, -2.446, 0]), (1, !₂[-4.25, 1.64, 0]), (1, !₂[-0.775, -1.574, 1.818]),
   (1, !₂[-0.775, -1.574, -1.818])]

noncomputable def quantity : ℝ :=
  (molecule 16 8 nuclei).groundEnergy

def Claim (bound : ℝ) : Prop :=
  bound ≤ quantity
```

## Numerical facts

These assertions were checked in ball arithmetic. The proof assumes them, as the proposition `Facts` about exact real numbers, with their definitions in the namespace `Numerics`. A body of `...` stands for an array in the certificate.

```python
# Left out here: 64 repetitive lines, which define qm_gauss_derivative, qm_gauss_coefficient, qm_boys_down, qm_hermite_coulomb, qm_expansion, qm_product, qm_overlap, qm_slopes, qm_triple, ZZ.

def XN(a:Nat,k:Nat)->Nat:
    return ((17078 if k==0 else 15208 if k==1 else 16384) if a==0 else (14421 if k==0 else 16943 if k==1 else 16384) if a==1 else (18921 if k==0 else 18917 if k==1 else 16384) if a==2 else (18952 if k==0 else 13938 if k==1 else 16384) if a==3 else (12134 if k==0 else 18024 if k==1 else 16384) if a==4 else (15609 if k==0 else 14810 if k==1 else 18202) if a==5 else (15609 if k==0 else 14810 if k==1 else 14566))
def XX(a:Nat,k:Nat)->Real:
    return (real(XN(a,k))-16384)/1000
rep=sum(ZZ(a)*ZZ(b)/sqrt(sum((XX(a,k)-XX(b,k))**2 for k in range(3))) for a in range(7) for b in range(a))

def nb()->Nat: ...
def ex(p:Nat)->Real: ...
def ce(p:Nat,k:Nat)->Real: ...
def co(i:Nat,p:Nat)->Real: ...
MM=nb()
@table(MM,MM)
def uS(p:Nat,q:Nat)->Real:
    return prod(qm_overlap(ex(p),ce(p,k),0,ex(q),ce(q,k),0) for k in range(3))
@table(MM,MM)
def uK(p:Nat,q:Nat)->Real:
    return prod(qm_product(ex(p),ce(p,k),0,ex(q),ce(q,k),0,0) for k in range(3))
@table(MM,MM,3)
def uC(p:Nat,q:Nat,k:Nat)->Real:
    return (ex(p)*ce(p,k)+ex(q)*ce(q,k))/(ex(p)+ex(q))
def uT(p:Nat,q:Nat)->Real:
    return sum(prod(qm_slopes(ex(p),ce(p,j),0,ex(q),ce(q,j),0) if j==k else qm_overlap(ex(p),ce(p,j),0,ex(q),ce(q,j),0) for j in range(3))/2 for k in range(3))
def uV(p:Nat,q:Nat,a:Nat)->Real:
    return 2*pi/(ex(p)+ex(q))*uK(p,q)*boys(0,(ex(p)+ex(q))*sum((uC(p,q,k)-XX(a,k))**2 for k in range(3)))
def uG(p:Nat,q:Nat,r:Nat,s:Nat)->Real:
    a=ex(p)+ex(q)
    b=ex(r)+ex(s)
    return 2*pi**2*sqrt(pi/(a+b))/(a*b)*uK(p,q)*uK(r,s)*boys(0,a*b/(a+b)*sum((uC(p,q,k)-uC(r,s,k))**2 for k in range(3)))
@table(8,8)
def uW(i:Nat,j:Nat)->Real:
    return sum(co(j,p)*sum(uS(p,q)*co(i,q) for q in range(MM)) for p in range(MM))-sum(uW(k,j)*uW(k,i)/uW(k,k) for k in range(i))
@table(8,MM)
def uU(i:Nat,p:Nat)->Real:
    return (co(i,p)-sum(uW(k,i)/sqrt(uW(k,k))*uU(k,p) for k in range(i)))/sqrt(uW(i,i))
@table(MM,MM)
def uP(p:Nat,q:Nat)->Real:
    return sum(uU(i,p)*uU(i,q) for i in range(8))
def uw(p:Nat,q:Nat,r:Nat,s:Nat)->Real:
    return (uP(p,q)+uP(p,q))*(uP(r,s)+uP(r,s))-uP(p,s)*uP(q,r)-uP(p,s)*uP(q,r)
def uI(p:Nat,q:Nat)->Real:
    return sum(sum((uw(p,q,r,s)+uw(p,q,s,r))*uG(p,q,r,s) for s in range(r))+uw(p,q,r,r)*uG(p,q,r,r) for r in range(MM))
def uold(z:Nat)->Real:
    return rep+sum((uP(p,q)+uP(p,q))*(uT(p,q)-sum(ZZ(a)*uV(p,q,a) for a in range(7))) for p in range(MM) for q in range(MM))+sum(((uP(p,q)+uP(p,q))*(uP(r,s)+uP(r,s))-uP(p,s)*uP(q,r)-uP(p,s)*uP(q,r))*uG(p,q,r,s) for p in range(MM) for q in range(MM) for r in range(MM) for s in range(MM))/2
upper=rep+sum((uP(p,q)+uP(p,q))*(uT(p,q)-sum(ZZ(a)*uV(p,q,a) for a in range(7))) for p in range(MM) for q in range(MM))+sum(sum(2*uI(p,q) for q in range(p))+uI(p,p) for p in range(MM))/2
assert all(0<ex(p) for p in range(MM))
assert all(0<uW(i,i) for i in range(8))

def rho(j:Nat)->Real:
    return 0 if j==0 else ((real(j)+800)/24000)**2

def tH(a:Nat,j:Nat)->Real: ...
def sS(a:Nat,j:Nat)->Real: ...
def gG(a:Nat,j:Nat)->Real: ...
def bB(a:Nat,j:Nat)->Real: ...
def cC(a:Nat,j:Nat)->Real: ...
def aA(l:Nat,a:Nat,j:Nat)->Real: ...
def ee()->Real: ...
def look(m:Nat)->Nat: ...
EE=ee()
def sof(r:Real)->Real:
    return 2*0.894/sqrt(pi)*boys(0,0.894**2*r**2)
def th(a:Nat,j:Nat)->Real:
    return tH(min(a,5),j)
def sh(a:Nat,j:Nat)->Real:
    return sS(min(a,5),j)
def gg(a:Nat,j:Nat)->Real:
    return gG(min(a,5),j)
def aa(l:Nat,a:Nat,j:Nat)->Real:
    return aA(l,min(a,5),j)
def bb(l:Nat,a:Nat,j:Nat)->Real:
    return bB(min(a,5),j) if l==0 else 0
def cc(l:Nat,a:Nat,j:Nat)->Real:
    return cC(min(a,5),j) if l==0 else 0
@table(7,48001)
def VV(a:Nat,j:Nat)->Real:
    return 0 if j==0 else sh(a,j)-ZZ(a)*(1/rho(j)-sof(rho(j)))
def lk(m:Nat)->Nat:
    return look(min(m//100,170000))
def gp(x:Nat,w:Nat,c:Nat)->Nat:
    return (x-c)+(c-(x+w))
def bi(a:Nat,w:Nat,x:Nat,y:Nat,z:Nat)->Nat:
    return lk(gp(x,w,XN(a,0))**2+gp(y,w,XN(a,1))**2+gp(z,w,XN(a,2))**2)
def bad(n:Nat,x:Nat,y:Nat,z:Nat)->Nat:
    return 0 if sum(th(a,bi(a,2**n,x,y,z)) for a in range(7))<=1 and sum(sh(a,bi(a,2**n,x,y,z)) for a in range(7))<=EE else 1 if n==0 else sum(bad(n-1,x+i*2**(n-1),y+j*2**(n-1),z+k*2**(n-1)) for i in range(2) for j in range(2) for k in range(2))
def trc(a:Nat)->Real:
    return sum((rho(j+1)-rho(j))*(0 if j==0 else gg(a,j)**2/rho(j)**2) for j in range(48000))
con=rep-8*sof(0)-sum(ZZ(a)*sof(0 if a==b else sqrt(sum((XX(a,k)-XX(b,k))**2 for k in range(3))))*ZZ(b) for a in range(7) for b in range(7))/2
lower=con-16*EE-2*sum(trc(a) for a in range(7))
assert all((aa(l,a,48000)==0 and bb(l,a,48000)==0 and gg(a,0)==0 and gg(a,48000)==0 and 0<=VV(a,48000) and 0<ZZ(a) and 2*ZZ(a)*rho(1)<=th(a,0) and aa(l,a,1)<=-ZZ(a)*rho(1)**2) and all(j==0 or all(0<(min(VV(a,j)*rho(j)**2,VV(a,j)*rho(j+1)**2)+th(a,j)*(real(l)*(real(l)+1))/2-((aa(l,a,j+1)-aa(l,a,j))/(rho(j+1)-rho(j)))-2*bb(l,a,j+k)*gg(a,j)-aa(l,a,j+k)*aa(l,a,j+k)/(th(a,j)*rho(j)**2/2)) and (((bb(l,a,j+1)-bb(l,a,j))/(rho(j+1)-rho(j)))+cc(l,a,j+k)*gg(a,j)+aa(l,a,j+k)*bb(l,a,j+k)/(th(a,j)*rho(j)**2/2))**2<=(min(VV(a,j)*rho(j)**2,VV(a,j)*rho(j+1)**2)+th(a,j)*(real(l)*(real(l)+1))/2-((aa(l,a,j+1)-aa(l,a,j))/(rho(j+1)-rho(j)))-2*bb(l,a,j+k)*gg(a,j)-aa(l,a,j+k)*aa(l,a,j+k)/(th(a,j)*rho(j)**2/2))*(-((cc(l,a,j+1)-cc(l,a,j))/(rho(j+1)-rho(j)))-bb(l,a,j+k)*bb(l,a,j+k)/(th(a,j)*rho(j)**2/2)) for k in range(2)) for j in range(48000)) for a in range(7) for l in range(2))
assert all(0<th(a,j) and 0<=sh(a,j) for a in range(7) for j in range(48001))
assert all(cc(0,a,48000)==-1 for a in range(7))
assert all(th(a,j+1)<=th(a,j) and sh(a,j+1)<=sh(a,j) for a in range(7) for j in range(48000))
assert all(look(m)<=48000 and rho(look(m))**2<=real(m)/10000 for m in range(170001))
assert bad(15,0,0,0)==0
assert sum(th(a,48000) for a in range(7))<=1 and sum(sh(a,48000) for a in range(7))<=EE

assert -66.4676<=show(lower)
assert show(upper)< -49.0518
```

## Proof

Comments that start with `-->` or `/->` are Lean's own output: what is new in the first goal and its hypotheses before the next tactic, apart from very long entries. In them, … is a subterm that hasn't changed since that goal or hypothesis was last shown.

```lean
-- Left out here: 1194 repetitive declarations (Config, unit, unitOf, …, PP).
section
open QM Numerics
lemma nuc : nuclei=nucleiOf 7 ZZ XX := by
  norm_num [nuclei,nucleiOf,List.range_succ,ZZ,XX,XN]
lemma nrep : nuclearRepulsion nuclei=rep := by
  rw [nuc,nuclearRepulsion_nucleiOf];rfl
lemma nsum (y:Space):(nuclei.map fun n=>n.1/‖y-n.2‖).sum=∑ a∈Finset.range 7,ZZ a/‖y-PP a‖ := by
  rw [nuc,sum_nucleiOf];rfl
end

-- Module Up
def Up.Facts : Prop :=
  (∀ «p» : ℕ, «p» < Numerics.«MM» → ((0 : ℝ) < (Numerics.«ex» «p»))) ∧
  (∀ «i» : ℕ, «i» < (8 : ℕ) → ((0 : ℝ) < (Numerics.«uW» «i» «i»))) ∧
  True
section
open QM Numerics
noncomputable def bas (p:ℕ) := gto (ex p) (.toLp 2 fun k=>ce p k) 0
lemma hc0 (p x y z:ℝ):qm_hermite_coulomb p 0 0 0 x y z=boys 0 (p*(x^2+y^2+z^2)) := …  -- left out, as it's much like another proof
lemma ufold (w G:ℕ→ℕ→ℝ) (h:∀r s,G r s=G s r) (n):∑r∈Finset.range n,((∑s∈Finset.range r,(w r s+w s r)*G r s)+w r r*G r r)=∑r∈Finset.range n,∑s∈Finset.range n,w r s*G r s:=by
  induction n with
  --> ⊢ ∑ r ∈ Finset.range 0, … = ∑ r ∈ Finset.range 0, ∑ s ∈ Finset.range 0, w r s * G r s
  | zero=>simp
  | succ n k=>
    --> k : ∑ r ∈ Finset.range n, (∑ s ∈ Finset.range r, (w r s + w s r) * G r s + w r r * G r r) = ∑ r ∈ Finset.range n, ∑ s ∈ Finset.range n, w r s * G r s
    --> ⊢ ∑ r ∈ Finset.range (n + 1), … = ∑ r ∈ Finset.range (n + 1), ∑ s ∈ Finset.range (n + 1), w r s * G r s
    rw [Finset.sum_range_succ,k]
    --> ⊢ ∑ r ∈ Finset.range n, ∑ s ∈ Finset.range n, w r s * G r s + (∑ s ∈ Finset.range n, (w n s + w s n) * G n s + w n n * G n n) = …
    simp only [Finset.sum_range_succ,add_mul,Finset.sum_add_distrib,h n];/-> ⊢ … + (∑ x ∈ Finset.range n, w n x * G x n + ∑ x ∈ Finset.range n, w x n * G x n + w n n * G n n) = ∑ r ∈ Finset.range n, ∑ s ∈ Finset.range n, w r s * G r s + ∑ x ∈ Finset.range n, w n x * G x n + (∑ x ∈ Finset.range n, w x n * G x n + w n n * G n n) -/ ring
lemma ueq:upper=uold 0:=by
  have k (p q):uK p q=uK q p:=by
    unfold uK
    --> ⊢ ∏ k ∈ Finset.range 3, qm_product (ex p) (ce p k) 0 (ex q) (ce q k) 0 0 = ∏ k ∈ Finset.range 3, qm_product (ex q) (ce q k) 0 (ex p) (ce p k) 0 0
    refine Finset.prod_congr rfl fun i _=>?_
    --> i : ℕ;  x✝ : i ∈ Finset.range 3
    --> ⊢ qm_product (ex p) (ce p i) 0 (ex q) (ce q i) 0 0 = qm_product (ex q) (ce q i) 0 (ex p) (ce p i) 0 0
    unfold qm_product;simp [add_comm,mul_comm,sub_sq_comm (ce p i)];unfold qm_expansion;simp
  have c (p q i):uC p q i=uC q p i:=by unfold uC;/-> ⊢ (ex p * ce p i + ex q * ce q i) / (ex p + ex q) = (ex q * ce q i + ex p * ce p i) / (ex q + ex p) -/ ring
  have d (p q):uP p q=uP q p:=by simp only [uP,mul_comm]
  have g (p q r s):uG p q r s=uG p q s r:=by simp only [uG,k r s,c r s,add_comm (ex r) (ex s)]
  have f (p q r s):uG p q r s=uG q p r s:=by simp only [uG,k p q,c p q,add_comm (ex p) (ex q)]
  have w (p q r s):uw p q r s=uw q p s r:=by simp only [uw,d p q,d r s];/-> ⊢ (uP q p + uP q p) * (uP s r + uP s r) - uP p s * uP q r - uP p s * uP q r = (uP q p + uP q p) * (uP s r + uP s r) - uP q r * uP p s - uP q r * uP p s -/ ring
  have i (p q):uI p q=uI q p:=by simp only [uI,f p q,w p q,add_comm]
  have e:=ufold (fun _ _=>1) uI i MM
  --> e : ∑ r ∈ Finset.range MM, (∑ s ∈ Finset.range r, (1 + 1) * uI r s + 1 * uI r r) = ∑ r ∈ Finset.range MM, ∑ s ∈ Finset.range MM, 1 * uI r s
  simp only [one_add_one_eq_two,one_mul] at e
  --> e : ∑ x ∈ Finset.range MM, (∑ x_1 ∈ Finset.range x, 2 * uI x x_1 + uI x x) = ∑ x ∈ Finset.range MM, ∑ x_1 ∈ Finset.range MM, uI x x_1
  rw [upper,e,uold]
  simp only [uI,fun p q=>ufold (uw p q) (uG p q) (g p q) MM]
  rfl
lemma upp (h:Up.Facts):quantity≤upper := by
  obtain ⟨h,hw,-⟩:=h
  --> h : ∀ p < MM, 0 < ex p;  hw : ∀ i < 8, 0 < uW i i
  have t:∀p<MM,Trial (bas p):=fun p hp=>by have:=h p hp;unfold bas;/-> p : ℕ;  hp : p < MM;  this : 0 < ex p  ⊢ Trial (gto (ex p) (WithLp.toLp 2 fun k => ce p ↑k) 0) -/ fun_prop
  have o:=orbitals_of_gramSchmidt (n:=8) (U:=uU) t uS co uW (fun p hp q hq=>by
    --> p : ℕ;  hp : p < MM;  q : ℕ;  hq : q < MM  ⊢ ∫ (y : Space), bas p y * bas q y = uS p q
    unfold bas;rw [gto_overlap (add_pos (h p hp) (h q hq))];/-> ⊢ ∏ k, qm_overlap (ex p) ((WithLp.toLp 2 fun k => ce p ↑k).ofLp k) (0 k) (ex q) ((WithLp.toLp 2 fun k => ce q ↑k).ofLp k) (0 k) = uS p q -/ simp [uS,Finset.prod_range])
    (fun j _ i _=>by rw [uW]) (fun i p=>by rw [uU]) hw
  --> o : Orbitals 8 (combine MM bas uU)
  obtain ⟨a,b,c⟩:=occupy_spec (N:=16) o o rfl
  --> a : Trial (occupy 16 8 (combine MM bas uU) (combine MM bas uU))
  --> b : Pauli 8 (occupy 16 8 (combine MM bas uU) (combine MM bas uU))
  --> c : ∫ (x : Config 16), occupy 16 8 (combine MM bas uU) (combine MM bas uU) x ^ 2 = 1
  refine (regular_molecule 16 8 nuclei).groundEnergy_le (Smoothable.admits (by first | exact (sector_pauli 8).smoothable | exact smoothable_pauli 8) a b) (by rw [c];norm_num) (le_of_eq ?_)
  --> ⊢ (molecule 16 8 nuclei).energy (occupy 16 8 (combine MM bas uU) (combine MM bas uU)) = upper * ∫ (x : Config 16), occupy 16 8 (combine MM bas uU) (combine MM bas uU) x ^ 2
  rw [c,mul_one,←form_self,(elements_molecule 16 8 nuclei).density (P:=uP) (Q:=uP) t o o rfl (fun _ _=>rfl) (fun _ _=>rfl),nrep,ueq,uold]
  have sc {f g:ℕ→ℝ} (e:∀p<MM,f p=g p):∑p∈Finset.range MM,f p=∑p∈Finset.range MM,g p:=Finset.sum_congr rfl (by simpa using e)
  refine congrArg₂ (fun x y:ℝ=>rep+x+y/2) (sc fun p hp=>sc fun q hq=>congrArg _ ?_) (sc fun p hp=>sc fun q hq=>sc fun r hr=>sc fun s hs=>congrArg _ ?_)
  --> p : ℕ;  hp : p < MM;  q : ℕ;  hq : q < MM
  --> ⊢ form₁ (fun y => -(List.map (fun n => n.1 / ‖y - n.2‖) nuclei).sum) (bas p) (bas q) = uT p q - ∑ a ∈ Finset.range 7, ZZ a * uV p q a
  · have tp:=t p hp
    --> tp : Trial (bas p)
    have tq:=t q hq
    --> tq : Trial (bas q)
    have z:=add_pos (h p hp) (h q hq)
    --> z : 0 < ex p + ex q
    simp only [nsum]
    --> ⊢ form₁ (fun y => -∑ a ∈ Finset.range 7, ZZ a / ‖y - PP a‖) (bas p) (bas q) = …
    rw [form₁_eq (by fun_prop) tp tq,sub_eq_add_neg]
    --> ⊢ ∑ k, (∫ (x : Space), pd (unit k) (bas p) x * pd (unit k) (bas q) x) / 2 + ∫ (x : Space), (-∑ a ∈ Finset.range 7, ZZ a / ‖x - PP a‖) * (bas p x * bas q x) = uT p q + -…
    congr 1
    --> ⊢ ∑ k, (∫ (x : Space), pd (unit k) (bas p) x * pd (unit k) (bas q) x) / 2 = uT p q
    · simp only [bas,gto_slopes z];/-> ⊢ ∑ x, (∏ x_1, if x_1 = x then qm_slopes (ex p) (ce p ↑x_1) (0 x_1) (ex q) (ce q ↑x_1) (0 x_1) else qm_overlap (ex p) (ce p ↑x_1) (0 x_1) (ex q) (ce q ↑x_1) (0 x_1)) / 2 = uT p q -/ simp [uT,Finset.sum_range,Finset.prod_range,Fin.val_inj]
    --> ⊢ ∫ (x : Space), (-∑ a ∈ Finset.range 7, ZZ a / ‖x - PP a‖) * (bas p x * bas q x) = -∑ a ∈ Finset.range 7, ZZ a * uV p q a
    simp only [neg_mul,integral_neg,Finset.sum_mul]
    --> ⊢ -∫ (a : Space), ∑ i ∈ Finset.range 7, ZZ i / ‖a - PP i‖ * (bas p a * bas q a) = …
    rw [integral_finsetSum _ (by intros;/-> a✝ : i✝ ∈ Finset.range 7  ⊢ Integrable (fun a => ZZ i✝ / ‖a - PP i✝‖ * (bas p a * bas q a)) volume -/ fun_prop)]
    --> ⊢ -∑ i ∈ Finset.range 7, ∫ (a : Space), … = …
    refine congrArg _ (Finset.sum_congr rfl fun a _=>?_)
    --> a : ℕ;  x✝ : a ∈ Finset.range 7
    --> ⊢ ∫ (a_1 : Space), ZZ a / ‖a_1 - PP a‖ * (bas p a_1 * bas q a_1) = ZZ a * uV p q a
    simp only [div_eq_mul_one_div (ZZ a),mul_assoc,integral_const_mul,bas,gto_coulomb z]
    --> ⊢ ZZ a * (2 * Real.pi / (ex p + ex q) * hermiteSum (ex p) (WithLp.toLp 2 fun k => ce p ↑k) 0 (ex q) (WithLp.toLp 2 fun k => ce q ↑k) 0 fun t => hermiteCoulomb 0 (ex p + ex q) t (productCentre (ex p) (WithLp.toLp 2 fun k => ce p ↑k) (ex q) (WithLp.toLp 2 fun k => ce q ↑k) - PP a)) = ZZ a * uV p q a
    simp [hermiteSum,hermiteCoulomb_eq,hc0,productCentre,uV,uK,uC,PP,Finset.sum_range_succ,Finset.prod_range_succ,mul_assoc]
  --> p : ℕ;  hp : p < MM;  q : ℕ;  hq : q < MM;  r : ℕ;  hr : r < MM;  s : ℕ;  hs : s < MM
  --> ⊢ ∫ (y : Space) (z : Space), (bas p * bas q) y * (bas r * bas s) z / ‖y - z‖ = uG p q r s
  · simp only [Pi.mul_apply,bas]
    --> ⊢ ∫ (y : Space) (z : Space), gto (ex p) (WithLp.toLp 2 fun k => ce p ↑k) 0 y * gto (ex q) (WithLp.toLp 2 fun k => ce q ↑k) 0 y * (gto (ex r) (WithLp.toLp 2 fun k => ce r ↑k) 0 z * gto (ex s) (WithLp.toLp 2 fun k => ce s ↑k) 0 z) / ‖y - z‖ = uG p q r s
    rw [gto_repulsion (add_pos (h p hp) (h q hq)) (add_pos (h r hr) (h s hs))]
    simp [hermiteSum,hermiteCoulomb_eq,hc0,productCentre,uG,uK,uC,Finset.sum_range_succ,Finset.prod_range_succ,mul_assoc]
end

-- Module Rad
section
open QM Numerics
noncomputable def ix (r:ℝ):ℕ:=min 48000 (⌊√r*24000⌋₊-800)
lemma ixle (r):ix r≤48000:=min_le_left _ _
lemma rnn (j):0≤rho j:=by unfold rho;/-> ⊢ 0 ≤ if j = 0 then 0 else ((↑j + 800) / 24000) ^ 2 -/ split_ifs <;> positivity
lemma rpos {j} (h:j≠0):0<rho j:=by rw [rho,if_neg h];/-> ⊢ 0 < ((↑j + 800) / 24000) ^ 2 -/ positivity
lemma r0:rho 0=0:=by simp [rho]
lemma rlt (j):rho j<rho (j+1):=by
  unfold rho;rw [if_neg (Nat.succ_ne_zero j)];split_ifs
  --> h✝ : j = 0  ⊢ 0 < ((↑(j + 1) + 800) / 24000) ^ 2
  · positivity
  --> h✝ : ¬j = 0  ⊢ ((↑j + 800) / 24000) ^ 2 < ((↑(j + 1) + 800) / 24000) ^ 2
  · gcongr;/-> ⊢ j < j + 1 -/ omega
lemma leix {j r} (hj:j≤48000) (hr:0≤r):j ≤ ix r↔rho j≤r:=by
  by_cases h:j=0
  --> h : j = 0
  · simp [h,r0,hr]
  --> h : ¬j = 0
  rw [rho,if_neg h,←Real.le_sqrt (by positivity) hr,div_le_iff₀ (by norm_num)]
  --> ⊢ j ≤ ix r ↔ ↑j + 800 ≤ √r * 24000
  have:=Nat.le_floor_iff (n:=j+800) (a:=√r*24000) (by positivity)
  --> this : j + 800 ≤ ⌊√r * 24000⌋₊ ↔ ↑(j + 800) ≤ √r * 24000
  push_cast at this
  --> this : j + 800 ≤ ⌊√r * 24000⌋₊ ↔ ↑j + 800 ≤ √r * 24000
  rw [←this,ix];/-> ⊢ j ≤ min 48000 (⌊√r * 24000⌋₊ - 800) ↔ j + 800 ≤ ⌊√r * 24000⌋₊ -/ omega
lemma ixeq {j r} (hj:j<48000) (h:r∈Set.Ioo (rho j) (rho (j+1))):ix r=j:=by
  have z:=(rnn j).trans h.1.le
  --> z : 0 ≤ r
  have:=(leix hj.le z).2 h.1.le
  --> this : j ≤ ix r
  have:=(leix (j:=j+1) hj z).not.2 h.2.not_ge
  --> this : ¬j + 1 ≤ ix r
  omega
lemma ixtop {r} (h:rho 48000≤r):ix r=48000:=(ixle r).antisymm ((leix le_rfl ((rnn _).trans h)).2 h)
lemma stm (g:ℕ→ℝ):Measurable fun r=>g (ix r):=
  (measurable_from_nat (f:=fun n=>g (min 48000 (n-800)))).comp (Nat.measurable_floor.comp (by fun_prop))
lemma stb (g:ℕ→ℝ):∃C,∀r,|g (ix r)|≤C:=by
  obtain ⟨C,h⟩:=((Set.finite_Iic 48000).image fun j=>|g j|).bddAbove
  --> C : ℝ;  h : C ∈ upperBounds ((fun j => |g j|) '' Set.Iic 48000)
  exact ⟨C,fun r=>h ⟨_,ixle r,rfl⟩⟩
lemma sti (g:ℕ→ℝ) {f:ℝ→ℝ} {m:Measure ℝ} (h:Integrable f m):Integrable (fun r=>g (ix r)*f r) m:=by
  obtain ⟨C,c⟩:=stb g
  --> C : ℝ;  c : ∀ (r : ℝ), |g (ix r)| ≤ C
  exact h.bdd_mul (stm g).aestronglyMeasurable (.of_forall c)
lemma stl (g:ℕ→ℝ) {f:ℝ→ℝ} (h:Continuous f):LocallyIntegrable (fun r=>g (ix r)*f r):=
  locallyIntegrable_iff.2 fun _ k=>sti g (h.continuousOn.integrableOn_compact k)
noncomputable def pot (V:ℕ→ℝ) (Z r:ℝ):=(if ix r=0 then 0 else V (ix r))-(if ix r=0 then Z else 0)/r
lemma potr (V Z r):r^2*pot V Z r=(if ix r=0 then 0 else V (ix r))*r^2-(if ix r=0 then Z else 0)*r:=by
  unfold pot;by_cases h:r=0
  --> h : r = 0  ⊢ r ^ 2 * ((if ix r = 0 then 0 else V (ix r)) - (if ix r = 0 then Z else 0) / r) = …
  · simp [h]
  --> h : ¬r = 0  ⊢ r ^ 2 * ((if ix r = 0 then 0 else V (ix r)) - (if ix r = 0 then Z else 0) / r) = …
  · field_simp
lemma potl (V Z):LocallyIntegrable fun r=>r^2*pot V Z r:=by
  simp only [potr]
  --> ⊢ LocallyIntegrable (fun r => (if ix r = 0 then 0 else V (ix r)) * r ^ 2 - (if ix r = 0 then Z else 0) * r) volume
  exact (stl (fun j=>if j=0 then 0 else V j) (continuous_pow 2)).sub (stl (fun j=>if j=0 then Z else 0) continuous_id)
noncomputable def den (t V:ℕ→ℝ) (Z:ℝ) (l:ℕ) (u:ℝ→ℝ) (r:ℝ):=t (ix r)*((r^2*deriv u r^2+l*(l+1)*u r^2)/2)+r^2*pot V Z r*u r^2
lemma deni (t V Z l) {u:ℝ→ℝ} (h:Test u):Integrable (den t V Z l u):=by
  have k {f:ℝ→ℝ} (c:Continuous f) (s:HasCompactSupport f) (n:ℕ):Integrable fun r=>r^n*f r^2:=by
    simp only [sq];/-> ⊢ Integrable (fun r => r ^ n * (f r * f r)) volume -/ exact Continuous.integrable_of_hasCompactSupport (by fun_prop) s.mul_left.mul_left
  have a:=k h.1.continuous h.2
  --> a : ∀ (n : ℕ), Integrable (fun r => r ^ n * u r ^ 2) volume
  have b:=k (h.1.continuous_deriv (by simp)) h.2.deriv 2
  --> b : Integrable (fun r => r ^ 2 * deriv u r ^ 2) volume
  refine ((sti t ((b.add ((a 0).const_mul (l*(l+1)))).div_const 2)).add ((sti (fun j=>if j=0 then 0 else V j) (a 2)).sub (sti (fun j=>if j=0 then Z else 0) (a 1)))).congr (.of_forall fun r=>?_)
  --> r : ℝ
  --> ⊢ ((fun r => t (ix r) * (((fun r => r ^ 2 * deriv u r ^ 2) + fun x => ↑l * (↑l + 1) * (x ^ 0 * u x ^ 2)) r / 2)) + ((fun r => (if ix r = 0 then 0 else V (ix r)) * (r ^ 2 * u r ^ 2)) - fun r => (if ix r = 0 then Z else 0) * (r ^ 1 * u r ^ 2))) r = den t V Z l u r
  simp only [den,potr,Pi.add_apply,Pi.sub_apply];/-> ⊢ t (ix r) * ((r ^ 2 * deriv u r ^ 2 + ↑l * (↑l + 1) * (r ^ 0 * u r ^ 2)) / 2) + (… - …) = t (ix r) * ((r ^ 2 * deriv u r ^ 2 + ↑l * (↑l + 1) * u r ^ 2) / 2) + ((if ix r = 0 then 0 else V (ix r)) * r ^ 2 - (if ix r = 0 then Z else 0) * r) * u r ^ 2 -/ ring
def OK (p q g a b c A B C:ℝ):Prop:=0<q-A-2*b*g-a*a/p ∧ (B+c*g+a*b/p)^2≤(q-A-2*b*g-a*a/p)*(-C-b*b/p)
lemma OK.le {p q g a b c A B C} (h:OK p q g a b c A B C) (hp:0<p) (u d L:ℝ):
    A*u^2+2*B*u*L+C*L^2+2*a*u*d+2*b*(d*L+g*u^2)+2*c*L*g*u≤p*d^2+q*u^2:=by
  have k (x y z:ℝ) (hx:0<x) (h:y^2≤x*z):0≤x*u^2-2*y*u*L+z*L^2:=by
    apply nonneg_of_mul_nonneg_right _ hx
    --> ⊢ 0 ≤ x * (x * u ^ 2 - 2 * y * u * L + z * L ^ 2)
    nlinarith [sq_nonneg (x*u-y*L),mul_le_mul_of_nonneg_right h (sq_nonneg L)]
  have:=add_nonneg (k _ _ _ h.1 h.2) (show 0≤(p*d-a*u-b*L)^2/p by positivity)
  --> this : 0 ≤ (q - A - 2 * b * g - a * a / p) * u ^ 2 - 2 * (B + c * g + a * b / p) * u * L + (-C - b * b / p) * L ^ 2 + (p * d - a * u - b * L) ^ 2 / p
  rw [←sub_nonneg];refine this.trans_eq ?_;field_simp;/-> ⊢ u * (((q - A - 2 * b * g) * p - a ^ 2) * u - 2 * (p * (B + g * c) + b * a) * L) + L ^ 2 * (-(p * C) - b ^ 2) + (p * d - a * u - b * L) ^ 2 = p * (p * d ^ 2 + q * u ^ 2 - (u * (A * u + 2 * B * L) + L ^ 2 * C + 2 * a * u * d + 2 * b * (L * d + g * u ^ 2) + 2 * g * u * c * L)) -/ ring
noncomputable def slp (a:ℕ→ℝ) (j:ℕ):=(a (j+1)-a j)/(rho (j+1)-rho j)
def Cert (t V g a b c:ℕ→ℝ) (Z:ℝ) (l:ℕ):Prop:=
  (a 48000=0 ∧ b 48000=0 ∧ g 0=0 ∧ g 48000=0 ∧ 0≤V 48000 ∧ 0<Z ∧ 2*Z*rho 1≤t 0 ∧ a 1≤ -Z*rho 1^2) ∧
  ∀j<48000,j=0 ∨ ∀k<2,OK (t j*rho j^2/2) (min (V j*rho j^2) (V j*rho (j+1)^2)+t j*(l*(l+1))/2) (g j) (a (j+k)) (b (j+k)) (c (j+k)) (slp a j) (slp b j) (slp c j)
lemma Cert.le {t V g a b c Z l} (h:Cert t V g a b c Z l) (tp:∀j≤48000,0<t j) {u:ℝ→ℝ} (hu:Test u):
    c 48000*(∫r in Set.Ioi 0,g (ix r)*u r)^2≤radialEnergy (fun r=>t (ix r)) (pot V Z) l u:=by
  obtain ⟨⟨aN,bN,g0,gN,VN,zp,zt,a1⟩,h⟩:=h
  --> h : ∀ j < 48000, j = 0 ∨ ∀ k < 2, OK (t j * rho j ^ 2 / 2) (min (V j * rho j ^ 2) (V j * rho (j + 1) ^ 2) + t j * (↑l * (↑l + 1)) / 2) (g j) (a (j + k)) (b (j + k)) (c (j + k)) (slp a j) (slp b j) (slp c j)
  --> aN : a 48000 = 0;  bN : b 48000 = 0;  g0 : g 0 = 0;  gN : g 48000 = 0;  VN : 0 ≤ V 48000;  zp : 0 < Z
  --> zt : 2 * Z * rho 1 ≤ t 0;  a1 : a 1 ≤ -Z * rho 1 ^ 2
  have uc:=hu.1.continuous
  --> uc : Continuous u
  have ud (r):HasDerivAt u (deriv u r) r:=(hu.1.differentiable (by simp) r).hasDerivAt
  have gi:Integrable fun r=>g (ix r)*u r:=sti g (uc.integrable_of_hasCompactSupport hu.2)
  have di:=deni t V Z l hu
  --> di : Integrable (den t V Z l u) volume
  let L (r:ℝ):=∫s in (0:ℝ)..r,g (ix s)*u s
  have Lc:Continuous L:=gi.continuous_primitive 0
  have key (j) (h1:1≤j):j≤48000→a j*u (rho j)^2+2*b j*u (rho j)*L (rho j)+c j*L (rho j)^2≤∫r in (0:ℝ)..rho j,den t V Z l u r:=by
    induction j,h1 using Nat.le_induction with
    | base=>
      --> ⊢ 1 ≤ 48000 → a 1 * u (rho 1) ^ 2 + 2 * b 1 * u (rho 1) * L (rho 1) + c 1 * L (rho 1) ^ 2 ≤ ∫ (r : ℝ) in 0..rho 1, den t V Z l u r
      intro _
      --> a✝ : 1 ≤ 48000
      have i (r) (hr:r∈Set.Ioo 0 (rho 1)):ix r=0:=ixeq (by norm_num) (by rwa [r0])
      have z:L (rho 1)=0:=by
        simp only [L];rw [intervalIntegral.integral_of_le (rnn 1),integral_Ioc_eq_integral_Ioo]
        --> ⊢ ∫ (t : ℝ) in Set.Ioo 0 (rho 1), g (ix t) * u t ∂volume = 0
        exact setIntegral_eq_zero_of_forall_eq_zero fun r hr=>by simp [i r hr,g0]
      have:=intervalIntegral.sub_le_integral_of_hasDeriv_right_of_le (g:=fun r=> -Z*(r*u r)^2) (rnn 1) (by fun_prop) (fun r _=>((((hasDerivAt_id' r).fun_mul (ud r)).fun_pow 2).const_mul (-Z)).hasDerivWithinAt) di.integrableOn (fun r hr=>by
        --> r : ℝ;  hr : r ∈ Set.Ioo 0 (rho 1)
        --> ⊢ -Z * (↑2 * (r * u r) ^ (2 - 1) * (1 * u r + r * deriv u r)) ≤ den t V Z l u r
        have t0:=tp 0 (by norm_num)
        --> t0 : 0 < t 0
        have rp:=hr.1
        --> rp : 0 < r
        have e:0≤t 0-2*Z*r:=by nlinarith [hr.2]
        simp only [den,potr,i r hr,if_true]
        --> ⊢ … ≤ t 0 * ((r ^ 2 * deriv u r ^ 2 + ↑l * (↑l + 1) * u r ^ 2) / 2) + (0 * r ^ 2 - Z * r) * u r ^ 2
        apply le_of_mul_le_mul_left _ t0
        --> ⊢ t 0 * (-Z * …) ≤ t 0 * (… + (0 * r ^ 2 - Z * r) * u r ^ 2)
        have:0≤(r*(t 0*deriv u r+2*Z*u r))^2/2+Z*r*(t 0-2*Z*r)*u r^2+t 0^2*(l*(l+1))*u r^2/2:=by positivity
        norm_num;/-> ⊢ -(t 0 * (Z * (2 * (r * u r) * (u r + r * deriv u r)))) ≤ t 0 * (… + -(Z * r * u r ^ 2)) -/ linarith)
      --> this : -Z * (rho 1 * u (rho 1)) ^ 2 - -Z * (0 * u 0) ^ 2 ≤ ∫ (y : ℝ) in 0..rho 1, den t V Z l u y
      rw [z];/-> ⊢ a 1 * u (rho 1) ^ 2 + 2 * b 1 * u (rho 1) * 0 + c 1 * 0 ^ 2 ≤ ∫ (r : ℝ) in 0..rho 1, den t V Z l u r -/ nlinarith [mul_le_mul_of_nonneg_right a1 (sq_nonneg (u (rho 1)))]
    | succ j h1 ih=>
      --> ih : j ≤ 48000 → a j * u (rho j) ^ 2 + 2 * b j * u (rho j) * L (rho j) + c j * L (rho j) ^ 2 ≤ ∫ (r : ℝ) in 0..rho j, den t V Z l u r
      --> ⊢ j + 1 ≤ 48000 → a (j + 1) * u (rho (j + 1)) ^ 2 + 2 * b (j + 1) * u (rho (j + 1)) * L (rho (j + 1)) + c (j + 1) * L (rho (j + 1)) ^ 2 ≤ ∫ (r : ℝ) in 0..rho (j + 1), den t V Z l u r
      intro hj
      --> hj : j + 1 ≤ 48000
      have j0:j≠0:=by omega
      have ih:=ih (by omega)
      --> ih : a j * u (rho j) ^ 2 + 2 * b j * u (rho j) * L (rho j) + c j * L (rho j) ^ 2 ≤ ∫ (r : ℝ) in 0..rho j, den t V Z l u r
      have t0:=tp j (by omega)
      --> t0 : 0 < t j
      have rp:=rpos j0
      --> rp : 0 < rho j
      have hh:=sub_pos.2 (rlt j)
      --> hh : 0 < rho (j + 1) - rho j
      let I (a:ℕ→ℝ) (r:ℝ):=a j+(r-rho j)*slp a j
      have Id (a r):HasDerivAt (I a) (slp a j) r:=by
        simpa only [one_mul] using (((hasDerivAt_id' r).sub_const (rho j)).mul_const (slp a j)).const_add (a j)
      have I0 (a):I a (rho j)=a j:=by simp [I]
      have I1 (a):I a (rho (j+1))=a (j+1):=by simp only [I,slp];field_simp;/-> ⊢ a j + (a (j + 1) - a j) = a (j + 1) -/ ring
      have Ld (r) (hr:r∈Set.Ioo (rho j) (rho (j+1))):HasDerivAt L (g j*u r) r:=by
        rw [←ixeq hj hr]
        --> ⊢ HasDerivAt L (g (ix r) * u r) r
        refine intervalIntegral.integral_hasDerivAt_right gi.intervalIntegrable gi.1.stronglyMeasurableAtFilter ?_
        --> ⊢ ContinuousAt (fun s => g (ix s) * u s) r
        refine (show ContinuousAt (fun r=>g j*u r) r by fun_prop).congr ?_
        --> ⊢ (fun r => g j * u r) =ᶠ[nhds r] fun s => g (ix s) * u s
        filter_upwards [Ioo_mem_nhds hr.1 hr.2] with s hs
        --> s : ℝ;  hs : s ∈ Set.Ioo (rho j) (rho (j + 1))  ⊢ g j * u s = g (ix s) * u s
        rw [ixeq hj hs]
      have:=intervalIntegral.sub_le_integral_of_hasDeriv_right_of_le (g:=fun r=>I a r*u r^2+2*I b r*u r*L r+I c r*L r^2) (rlt j).le (by simp only [I];/-> ⊢ ContinuousOn (fun r => (a j + (r - rho j) * slp a j) * u r ^ 2 + 2 * (b j + (r - rho j) * slp b j) * u r * L r + (c j + (r - rho j) * slp c j) * L r ^ 2) (Set.Icc (rho j) (rho (j + 1))) -/ fun_prop)
        (fun r hr=>((((Id a r).fun_mul ((ud r).fun_pow 2)).fun_add ((((Id b r).const_mul 2).fun_mul (ud r)).fun_mul (Ld r hr))).fun_add ((Id c r).fun_mul ((Ld r hr).fun_pow 2))).hasDerivWithinAt) di.integrableOn (fun r hr=>by
        --> r : ℝ;  hr : r ∈ Set.Ioo (rho j) (rho (j + 1))
        --> ⊢ slp a j * u r ^ 2 + I a r * (↑2 * u r ^ (2 - 1) * deriv u r) + ((2 * slp b j * u r + 2 * I b r * deriv u r) * L r + 2 * I b r * u r * (g j * u r)) + (slp c j * L r ^ 2 + I c r * (↑2 * L r ^ (2 - 1) * (g j * u r))) ≤ den t V Z l u r
        have o k hk:=((h j hj).resolve_left j0 k hk).le (by positivity) (u r) (deriv u r) (L r)
        --> o : ∀ k < 2, slp a j * u r ^ 2 + 2 * slp b j * u r * L r + slp c j * L r ^ 2 + 2 * a (j + k) * u r * deriv u r + 2 * b (j + k) * (deriv u r * L r + g j * u r ^ 2) + 2 * c (j + k) * L r * g j * u r ≤ t j * rho j ^ 2 / 2 * deriv u r ^ 2 + (min (V j * rho j ^ 2) (V j * rho (j + 1) ^ 2) + t j * (↑l * (↑l + 1)) / 2) * u r ^ 2
        have o0:=mul_le_mul_of_nonneg_left (o 0 (by norm_num)) (sub_pos.2 hr.2).le
        --> o0 : (rho (j + 1) - r) * (slp a j * u r ^ 2 + 2 * slp b j * u r * L r + slp c j * L r ^ 2 + 2 * a (j + 0) * u r * deriv u r + 2 * b (j + 0) * (deriv u r * L r + g j * u r ^ 2) + 2 * c (j + 0) * L r * g j * u r) ≤ (rho (j + 1) - r) * (t j * rho j ^ 2 / 2 * deriv u r ^ 2 + (min (V j * rho j ^ 2) (V j * rho (j + 1) ^ 2) + t j * (↑l * (↑l + 1)) / 2) * u r ^ 2)
        have o1:=mul_le_mul_of_nonneg_left (o 1 (by norm_num)) (sub_pos.2 hr.1).le
        --> o1 : (r - rho j) * (slp a j * u r ^ 2 + 2 * slp b j * u r * L r + slp c j * L r ^ 2 + 2 * a (j + 1) * u r * deriv u r + 2 * b (j + 1) * (deriv u r * L r + g j * u r ^ 2) + 2 * c (j + 1) * L r * g j * u r) ≤ (r - rho j) * (t j * rho j ^ 2 / 2 * deriv u r ^ 2 + (min (V j * rho j ^ 2) (V j * rho (j + 1) ^ 2) + t j * (↑l * (↑l + 1)) / 2) * u r ^ 2)
        rw [←I1 a,←I1 b,←I1 c] at o1
        --> o1 : (r - rho j) * (… + 2 * I a (rho (j + 1)) * u r * deriv u r + 2 * I b (rho (j + 1)) * (deriv u r * L r + g j * u r ^ 2) + 2 * I c (rho (j + 1)) * L r * g j * u r) ≤ …
        have s1:rho j^2≤r^2:=pow_le_pow_left₀ rp.le hr.1.le 2
        have s2:r^2≤rho (j+1)^2:=pow_le_pow_left₀ (rp.trans hr.1).le hr.2.le 2
        have m:min (V j*rho j^2) (V j*rho (j+1)^2)≤V j*r^2:=by
          rcases le_total 0 (V j) with v|v
          --> v : 0 ≤ V j
          · exact min_le_of_left_le (mul_le_mul_of_nonneg_left s1 v)
          --> v : V j ≤ 0
          · exact min_le_of_right_le (mul_le_mul_of_nonpos_left s2 v)
        simp only [den,potr,ixeq hj hr,if_neg j0,I,add_zero,Nat.cast_ofNat,Nat.add_one_sub_one] at o0 o1 ⊢
        --> o1 : (r - rho j) * (… + 2 * (a j + (rho (j + 1) - rho j) * slp a j) * u r * deriv u r + 2 * (b j + (rho (j + 1) - rho j) * slp b j) * (deriv u r * L r + g j * u r ^ 2) + 2 * (c j + (rho (j + 1) - rho j) * slp c j) * L r * g j * u r) ≤ …
        --> o0 : (rho (j + 1) - r) * (… + 2 * a j * u r * deriv u r + 2 * b j * (deriv u r * L r + g j * u r ^ 2) + 2 * c j * L r * g j * u r) ≤ …
        --> ⊢ slp a j * u r ^ 2 + (a j + (r - rho j) * slp a j) * (2 * u r ^ 1 * deriv u r) + ((2 * slp b j * u r + 2 * (b j + (r - rho j) * slp b j) * deriv u r) * L r + 2 * (b j + (r - rho j) * slp b j) * u r * (g j * u r)) + (slp c j * L r ^ 2 + (c j + (r - rho j) * slp c j) * (2 * L r ^ 1 * (g j * u r))) ≤ t j * ((r ^ 2 * deriv u r ^ 2 + ↑l * (↑l + 1) * u r ^ 2) / 2) + (V j * r ^ 2 - 0 * r) * u r ^ 2
        apply le_of_mul_le_mul_left _ hh
        --> ⊢ (rho (j + 1) - rho j) * (… + …) ≤ (rho (j + 1) - rho j) * (… + (V j * r ^ 2 - 0 * r) * u r ^ 2)
        have e:=mul_le_mul_of_nonneg_left (add_le_add (mul_le_mul_of_nonneg_right m (sq_nonneg (u r))) (mul_le_mul_of_nonneg_right s1 (show 0≤t j*deriv u r^2/2 by positivity))) hh.le
        --> e : (rho (j + 1) - rho j) * (min (V j * rho j ^ 2) (V j * rho (j + 1) ^ 2) * u r ^ 2 + rho j ^ 2 * (t j * deriv u r ^ 2 / 2)) ≤ (rho (j + 1) - rho j) * (V j * r ^ 2 * u r ^ 2 + r ^ 2 * (t j * deriv u r ^ 2 / 2))
        linear_combination o0+o1+e)
      --> this : I a (rho (j + 1)) * u (rho (j + 1)) ^ 2 + 2 * I b (rho (j + 1)) * u (rho (j + 1)) * L (rho (j + 1)) + I c (rho (j + 1)) * L (rho (j + 1)) ^ 2 - (I a (rho j) * u (rho j) ^ 2 + 2 * I b (rho j) * u (rho j) * L (rho j) + I c (rho j) * L (rho j) ^ 2) ≤ ∫ (y : ℝ) in rho j..rho (j + 1), den t V Z l u y
      simp only [I0,I1] at this
      --> this : a (j + 1) * u (rho (j + 1)) ^ 2 + 2 * b (j + 1) * u (rho (j + 1)) * L (rho (j + 1)) + c (j + 1) * L (rho (j + 1)) ^ 2 - (a j * u (rho j) ^ 2 + 2 * b j * u (rho j) * L (rho j) + c j * L (rho j) ^ 2) ≤ …
      rw [←intervalIntegral.integral_add_adjacent_intervals (b:=rho j) di.intervalIntegrable di.intervalIntegrable]
      --> ⊢ … ≤ (∫ (x : ℝ) in 0..rho j, den t V Z l u x) + ∫ (x : ℝ) in rho j..rho (j + 1), den t V Z l u x
      linarith only [this,ih]
  have k:=key 48000 (by norm_num) le_rfl
  --> k : a 48000 * u (rho 48000) ^ 2 + 2 * b 48000 * u (rho 48000) * L (rho 48000) + c 48000 * L (rho 48000) ^ 2 ≤ ∫ (r : ℝ) in 0..rho 48000, den t V Z l u r
  simp only [aN,bN,zero_mul,mul_zero,zero_add] at k
  --> k : c 48000 * L (rho 48000) ^ 2 ≤ ∫ (r : ℝ) in 0..rho 48000, den t V Z l u r
  change _≤∫r in Set.Ioi 0,den t V Z l u r
  --> ⊢ c 48000 * (∫ (r : ℝ) in Set.Ioi 0, g (ix r) * u r) ^ 2 ≤ ∫ (r : ℝ) in Set.Ioi 0, den t V Z l u r
  rw [←intervalIntegral.integral_interval_add_Ioi (b:=rho 48000) gi.integrableOn gi.integrableOn,←intervalIntegral.integral_interval_add_Ioi (b:=rho 48000) di.integrableOn di.integrableOn,
    setIntegral_eq_zero_of_forall_eq_zero (t:=Set.Ioi (rho 48000)) (f:=fun r=>g (ix r)*u r) (fun r hr=>by simp [ixtop (le_of_lt hr),gN]),add_zero]
  --> ⊢ c 48000 * (∫ (x : ℝ) in 0..rho 48000, g (ix x) * u x) ^ 2 ≤ (∫ (x : ℝ) in 0..rho 48000, den t V Z l u x) + ∫ (x : ℝ) in Set.Ioi (rho 48000), den t V Z l u x ∂volume
  refine le_add_of_le_of_nonneg k (setIntegral_nonneg measurableSet_Ioi fun r hr=>?_)
  --> r : ℝ;  hr : r ∈ Set.Ioi (rho 48000)  ⊢ 0 ≤ den t V Z l u r
  have:=tp _ le_rfl
  --> this : 0 < t 48000
  simp [den,pot,ixtop (le_of_lt hr)];/-> ⊢ 0 ≤ t 48000 * ((r ^ 2 * deriv u r ^ 2 + ↑l * (↑l + 1) * u r ^ 2) / 2) + r ^ 2 * V 48000 * u r ^ 2 -/ positivity
end

-- Module Geo
def Geo.Facts : Prop :=
  (∀ «a» : ℕ, «a» < (7 : ℕ) → (∀ «l» : ℕ, «l» < (2 : ℕ) → ((((Numerics.«aa» «l» «a» (48000 : ℕ)) = (0 : ℝ)) ∧ (((Numerics.«bb» «l» «a» (48000 : ℕ)) = (0 : ℝ)) ∧ (((Numerics.«gg» «a» (0 : ℕ)) = (0 : ℝ)) ∧ (((Numerics.«gg» «a» (48000 : ℕ)) = (0 : ℝ)) ∧ (((0 : ℝ) ≤ … (the rest restates the numerics in Lean)
section
open QM Numerics
def Ins (x w:ℕ) (p:ℝ):Prop:=(x:ℝ)≤1000*p+16384 ∧ 1000*p+16384≤x+w
lemma Ins.gap {x w p} (h:Ins x w p) (c:ℕ):(gp x w c:ℝ)^2≤(1000*p+16384-c)^2:=by
  obtain ⟨a,b⟩:=h
  --> a : ↑x ≤ 1000 * p + 16384;  b : 1000 * p + 16384 ≤ ↑x + ↑w
  unfold gp
  --> ⊢ ↑(x - c + (c - (x + w))) ^ 2 ≤ (1000 * p + 16384 - ↑c) ^ 2
  rcases le_total c x with h|h
  --> h : c ≤ x
  · rw [show c-(x+w)=0 by omega,add_zero]
    --> ⊢ ↑(x - c) ^ 2 ≤ (1000 * p + 16384 - ↑c) ^ 2
    apply pow_le_pow_left₀ (by positivity);rw [Nat.cast_sub h];/-> ⊢ ↑x - ↑c ≤ 1000 * p + 16384 - ↑c -/ linarith
  --> h : x ≤ c
  rw [show x-c=0 by omega,zero_add]
  --> ⊢ ↑(c - (x + w)) ^ 2 ≤ (1000 * p + 16384 - ↑c) ^ 2
  rcases le_total c (x+w) with h|h
  --> h : c ≤ x + w
  · simp [Nat.sub_eq_zero_of_le h,sq_nonneg]
  --> h : x + w ≤ c
  rw [←neg_sq (_-_:ℝ)];apply pow_le_pow_left₀ (by positivity);rw [Nat.cast_sub h];push_cast;/-> ⊢ ↑c - (↑x + ↑w) ≤ -(1000 * p + 16384 - ↑c) -/ linarith
lemma Ins.half {x n p} (h:Ins x (2^(n+1)) p):∃i<2,Ins (x+i*2^n) (2^n) p:=by
  unfold Ins at *;push_cast at *;rw [pow_succ] at h
  --> h : ↑x ≤ 1000 * p + 16384 ∧ 1000 * p + 16384 ≤ ↑x + 2 ^ n * 2
  --> ⊢ ∃ i < 2, ↑x + ↑i * 2 ^ n ≤ 1000 * p + 16384 ∧ 1000 * p + 16384 ≤ ↑x + ↑i * 2 ^ n + 2 ^ n
  rcases le_total (1000*p+16384) (x+2^n) with k|k
  --> k : 1000 * p + 16384 ≤ ↑x + 2 ^ n
  · refine ⟨0,by norm_num,?_,?_⟩ <;> push_cast <;> linarith [h.1]
  --> k : ↑x + 2 ^ n ≤ 1000 * p + 16384
  · refine ⟨1,by norm_num,?_,?_⟩ <;> push_cast <;> linarith [h.2]
lemma geo (h:Geo.Facts) (p:Space):∑a∈Finset.range 7,th a (ix ‖p-PP a‖)≤1 ∧ ∑a∈Finset.range 7,sh a (ix ‖p-PP a‖)≤EE:=by
  obtain ⟨-,-,-,m,l,b,o⟩:=h
  --> m : ∀ a < 7, ∀ j < 48000, th a (j + 1) ≤ th a j ∧ sh a (j + 1) ≤ sh a j
  --> l : ∀ m < 170001, look m ≤ 48000 ∧ rho (look m) ^ 2 ≤ ↑m / 10000;  b : bad 15 0 0 0 = 0
  --> o : (∑ a ∈ Finset.range 7, th a 48000 ≤ 1 ∧ ∑ a ∈ Finset.range 7, sh a 48000 ≤ EE) ∧ True
  have mo (a) (ha:a<7) (i j) (h:i≤j):j≤48000→th a j≤th a i ∧ sh a j≤ sh a i:=by
    induction j,h using Nat.le_induction with
    --> ⊢ i ≤ 48000 → th a i ≤ th a i ∧ sh a i ≤ sh a i
    | base=>simp
    --> ih : j ≤ 48000 → th a j ≤ th a i ∧ sh a j ≤ sh a i
    --> ⊢ j + 1 ≤ 48000 → th a (j + 1) ≤ th a i ∧ sh a (j + 1) ≤ sh a i
    | succ j _ ih=>exact fun h=>⟨(m a ha j h).1.trans (ih (by omega)).1,(m a ha j h).2.trans (ih (by omega)).2⟩
  by_contra G
  --> G : ¬(∑ a ∈ Finset.range 7, th a (ix ‖p - PP a‖) ≤ 1 ∧ ∑ a ∈ Finset.range 7, sh a (ix ‖p - PP a‖) ≤ EE)
  --> ⊢ False
  have K (I:ℕ→ℕ) (h:∀a<7,I a≤ ix ‖p-PP a‖):¬(∑a∈Finset.range 7,th a (I a)≤1 ∧ ∑a∈Finset.range 7,sh a (I a)≤EE):=fun k=>by
    --> I : ℕ → ℕ;  h : ∀ a < 7, I a ≤ ix ‖p - PP a‖
    --> k : ∑ a ∈ Finset.range 7, th a (I a) ≤ 1 ∧ ∑ a ∈ Finset.range 7, sh a (I a) ≤ EE
    have q a (ha:a∈Finset.range 7):=mo a (Finset.mem_range.1 ha) _ _ (h a (Finset.mem_range.1 ha)) (ixle _)
    --> q : ∀ a ∈ Finset.range 7, th a (ix ‖p - PP a‖) ≤ th a (I a) ∧ sh a (ix ‖p - PP a‖) ≤ sh a (I a)
    exact G ⟨(Finset.sum_le_sum fun a h=>(q a h).1).trans k.1,(Finset.sum_le_sum fun a h=>(q a h).2).trans k.2⟩
  have B {w x y z} (hx:Ins x w (p 0)) (hy:Ins y w (p 1)) (hz:Ins z w (p 2)):=K (fun a=>bi a w x y z) fun a _=>by
    --> w x y z : ℕ;  hx : Ins x w (p.ofLp 0);  hy : Ins y w (p.ofLp 1);  hz : Ins z w (p.ofLp 2);  a : ℕ
    --> x✝ : a < 7  ⊢ bi a w x y z ≤ ix ‖p - PP a‖
    have k (n:ℕ) (h:(n:ℝ)≤1000000*‖p-PP a‖^2):lk n≤ ix ‖p-PP a‖:=by
      obtain ⟨u,v⟩:=l (min (n/100) 170000) (by omega)
      --> u : look (min (n / 100) 170000) ≤ 48000
      --> v : rho (look (min (n / 100) 170000)) ^ 2 ≤ ↑(min (n / 100) 170000) / 10000
      refine (leix u (norm_nonneg _)).2 (le_of_sq_le_sq ?_ (norm_nonneg _))
      --> ⊢ rho (look (min (n / 100) 170000)) ^ 2 ≤ ‖p - PP a‖ ^ 2
      have:((min (n/100) 170000:ℕ):ℝ)*100≤n:=by exact_mod_cast (by omega:min (n/100) 170000*100≤n)
      linarith
    apply k
    --> ⊢ ↑(gp x w (XN a 0) ^ 2 + gp y w (XN a 1) ^ 2 + gp z w (XN a 2) ^ 2) ≤ 1000000 * ‖p - PP a‖ ^ 2
    rw [EuclideanSpace.norm_sq_eq];simp [Fin.sum_univ_three,PP,XX]
    --> ⊢ ↑(gp x w (XN a 0)) ^ 2 + ↑(gp y w (XN a 1)) ^ 2 + ↑(gp z w (XN a 2)) ^ 2 ≤ 1000000 * ((p.ofLp 0 - (↑(XN a 0) - 16384) / 1000) ^ 2 + (p.ofLp 1 - (↑(XN a 1) - 16384) / 1000) ^ 2 + (p.ofLp 2 - (↑(XN a 2) - 16384) / 1000) ^ 2)
    linarith [hx.gap (XN a 0),hy.gap (XN a 1),hz.gap (XN a 2)]
  --> B : ∀ {w x y z : ℕ}, Ins x w (p.ofLp 0) → Ins y w (p.ofLp 1) → Ins z w (p.ofLp 2) → ¬(∑ a ∈ Finset.range 7, th a (bi a w x y z) ≤ 1 ∧ ∑ a ∈ Finset.range 7, sh a (bi a w x y z) ≤ EE)
  have R (n):∀x y z,Ins x (2^n) (p 0)→Ins y (2^n) (p 1)→Ins z (2^n) (p 2)→bad n x y z≠0:=by
    induction n with
    --> ⊢ ∀ (x y z : ℕ), Ins x (2 ^ 0) (p.ofLp 0) → Ins y (2 ^ 0) (p.ofLp 1) → Ins z (2 ^ 0) (p.ofLp 2) → bad 0 x y z ≠ 0
    | zero=>intro x y z a b c;rw [bad,if_neg (B a b c)];/-> x y z : ℕ;  a : Ins x (2 ^ 0) (p.ofLp 0);  b : Ins y (2 ^ 0) (p.ofLp 1);  c : Ins z (2 ^ 0) (p.ofLp 2)  ⊢ (if 0 = 0 then 1 else ∑ i ∈ Finset.range 2, ∑ j ∈ Finset.range 2, ∑ k ∈ Finset.range 2, bad (0 - 1) (x + i * 2 ^ (0 - 1)) (y + j * 2 ^ (0 - 1)) (z + k * 2 ^ (0 - 1))) ≠ 0 -/ simp
    | succ n ih=>
      --> ih : ∀ (x y z : ℕ), Ins x (2 ^ n) (p.ofLp 0) → Ins y (2 ^ n) (p.ofLp 1) → Ins z (2 ^ n) (p.ofLp 2) → bad n x y z ≠ 0
      --> ⊢ ∀ (x y z : ℕ), Ins x (2 ^ (n + 1)) (p.ofLp 0) → Ins y (2 ^ (n + 1)) (p.ofLp 1) → Ins z (2 ^ (n + 1)) (p.ofLp 2) → bad (n + 1) x y z ≠ 0
      intro x y z a b c e
      --> x y z : ℕ;  a : Ins x (2 ^ (n + 1)) (p.ofLp 0);  b : Ins y (2 ^ (n + 1)) (p.ofLp 1)
      --> c : Ins z (2 ^ (n + 1)) (p.ofLp 2);  e : bad (n + 1) x y z = 0  ⊢ False
      rw [bad,if_neg (B a b c),if_neg (Nat.succ_ne_zero n)] at e
      --> e : ∑ i ∈ Finset.range 2, ∑ j ∈ Finset.range 2, ∑ k ∈ Finset.range 2, bad (n + 1 - 1) (x + i * 2 ^ (n + 1 - 1)) (y + j * 2 ^ (n + 1 - 1)) (z + k * 2 ^ (n + 1 - 1)) = 0
      simp only [Finset.sum_eq_zero_iff,Finset.mem_range,Nat.add_sub_cancel] at e
      --> e : ∀ i < 2, ∀ i_1 < 2, ∀ i_2 < 2, bad n (x + i * 2 ^ n) (y + i_1 * 2 ^ n) (z + i_2 * 2 ^ n) = 0
      obtain ⟨i,hi,a⟩:=a.half;obtain ⟨j,hj,b⟩:=b.half;obtain ⟨k,hk,c⟩:=c.half
      --> i : ℕ;  hi : i < 2;  a : Ins (x + i * 2 ^ n) (2 ^ n) (p.ofLp 0);  j : ℕ;  hj : j < 2
      --> b : Ins (y + j * 2 ^ n) (2 ^ n) (p.ofLp 1);  k : ℕ;  hk : k < 2
      --> c : Ins (z + k * 2 ^ n) (2 ^ n) (p.ofLp 2)
      exact ih _ _ _ a b c (e i hi j hj k hk)
  have A (k):Ins 0 (2^15) (p k):=by
    by_contra n
    --> n : ¬Ins 0 (2 ^ 15) (p.ofLp k)  ⊢ False
    refine K (fun _=>48000) (fun a ha=>(ixtop ?_).ge) o.1
    --> a : ℕ;  ha : a < 7  ⊢ rho 48000 ≤ ‖p - PP a‖
    have u:|PP a k|≤5:=by interval_cases a <;> fin_cases k <;> norm_num [PP,XX,XN,abs_le]
    have v:|p k-PP a k|≤‖p-PP a‖:=PiLp.norm_apply_le (p-PP a) k
    rw [abs_le] at u v
    --> u : -5 ≤ (PP a).ofLp k ∧ (PP a).ofLp k ≤ 5
    --> v : -‖p - PP a‖ ≤ p.ofLp k - (PP a).ofLp k ∧ p.ofLp k - (PP a).ofLp k ≤ ‖p - PP a‖
    contrapose! n
    --> n : ‖p - PP a‖ < rho 48000  ⊢ Ins 0 (2 ^ 15) (p.ofLp k)
    norm_num [rho] at n
    --> n : ‖p - PP a‖ < 3721 / 900
    constructor <;> push_cast <;> linarith [u.1,u.2,v.1,v.2]
  exact R 15 0 0 0 (A 0) (A 1) (A 2) b
end

-- Module Low
section
open QM Numerics
lemma sofe (r):sof r=softCoulomb 0.894 r:=by rw [softCoulomb_eq_boys,sof] <;> norm_num
lemma sofn (r):0≤ sof r:=by
  rw [sofe];/-> ⊢ 0 ≤ softCoulomb 0.894 r -/ exact mul_nonneg (by positivity) (intervalIntegral.integral_nonneg (by norm_num) fun _ _=>by positivity)
lemma wan {r s:ℝ} (h:0<r) (k:r≤ s):1/s-sof s≤1/r-sof r:=by
  have i {r:ℝ} (h:0<r):Integrable fun t:ℝ=>Real.exp (-t^2*r^2):=
    (integrable_exp_neg_mul_sq (pow_pos h 2)).congr (.of_forall fun t=>congrArg Real.exp (by ring))
  have e {r:ℝ} (h:0<r):1/r-sof r=2/√Real.pi*∫t in Set.Ioi (0.894:ℝ),Real.exp (-t^2*r^2):=by
    rw [sofe,softCoulomb,coulomb_eq_integral h.le,←intervalIntegral.integral_interval_add_Ioi (b:=0.894) (i h).integrableOn (i h).integrableOn];/-> ⊢ 2 / √Real.pi * ((∫ (x : ℝ) in 0..0.894, Real.exp (-x ^ 2 * r ^ 2)) + ∫ (x : ℝ) in Set.Ioi 0.894, Real.exp (-x ^ 2 * r ^ 2) ∂volume) - 2 / √Real.pi * ∫ (t : ℝ) in 0..0.894, Real.exp (-t ^ 2 * r ^ 2) = … -/ ring
  rw [e h,e (h.trans_le k)]
  --> ⊢ 2 / √Real.pi * ∫ (t : ℝ) in Set.Ioi 0.894, Real.exp (-t ^ 2 * s ^ 2) ≤ 2 / √Real.pi * ∫ (t : ℝ) in Set.Ioi 0.894, Real.exp (-t ^ 2 * r ^ 2)
  refine mul_le_mul_of_nonneg_left (integral_mono (i (h.trans_le k)).integrableOn (i h).integrableOn fun t=>?_) (by positivity)
  --> t : ℝ  ⊢ Real.exp (-t ^ 2 * s ^ 2) ≤ Real.exp (-t ^ 2 * r ^ 2)
  simp only [neg_mul];/-> ⊢ Real.exp (-(t ^ 2 * s ^ 2)) ≤ Real.exp (-(t ^ 2 * r ^ 2)) -/ gcongr
noncomputable def orb (a:ℕ):=timesHarmonic (fun r=>gg a (ix r)/r^2) 0 0
lemma orbr (a) (c:Space) (g0:gg a 0=0) (gN:gg a 48000=0):Rapid fun x=>orb a (x-c):=by
  have e (x):orb a x=gg a (ix ‖x‖)/‖x‖^2*solidHarmonic 0 0 x:=by
    simpa [orb] using timesHarmonic_pow_mul (l:=0) (m:=0) (by simp) (fun r=>gg a (ix r)/r^2) x
  have hc:Continuous (solidHarmonic 0 0):=by fun_prop
  simp only [e]
  --> ⊢ Rapid fun x => gg a (ix ‖x - c‖) / ‖x - c‖ ^ 2 * solidHarmonic 0 0 (x - c)
  refine ⟨(((stm (gg a)).comp (by fun_prop)).div (by fun_prop)).mul (hc.measurable.comp (by fun_prop)),fun n=>?_⟩
  --> n : ℕ
  --> ⊢ ∃ C, ∀ (x : Space), (1 + ‖x‖) ^ n * |gg a (ix ‖x - c‖) / ‖x - c‖ ^ 2 * solidHarmonic 0 0 (x - c)| ≤ C
  obtain ⟨C,h⟩:=stb (gg a)
  --> C : ℝ;  h : ∀ (r : ℝ), |gg a (ix r)| ≤ C
  have C0:0≤C:=(abs_nonneg _).trans (h 0)
  obtain ⟨D,d⟩:=(isCompact_closedBall c (rho 48000)).exists_bound_of_continuousOn (f:=fun x=>(1+‖x‖)^n*|solidHarmonic 0 0 (x-c)|) (Continuous.continuousOn (by fun_prop))
  --> D : ℝ;  d : ∀ x ∈ Metric.closedBall c (rho 48000), ‖(1 + ‖x‖) ^ n * |solidHarmonic 0 0 (x - c)|‖ ≤ D
  refine ⟨C/rho 1^2*|D|,fun x=>?_⟩
  --> x : Space
  --> ⊢ (1 + ‖x‖) ^ n * |gg a (ix ‖x - c‖) / ‖x - c‖ ^ 2 * solidHarmonic 0 0 (x - c)| ≤ C / rho 1 ^ 2 * |D|
  by_cases z:gg a (ix ‖x-c‖)=0
  --> z : gg a (ix ‖x - c‖) = 0
  · simp only [z,zero_div,zero_mul,abs_zero,mul_zero];/-> ⊢ 0 ≤ C / rho 1 ^ 2 * |D| -/ positivity
  --> z : ¬gg a (ix ‖x - c‖) = 0
  have u:rho 1≤‖x-c‖:=(leix (by norm_num) (norm_nonneg _)).1 (Nat.pos_of_ne_zero fun k=>z (by rw [k,g0]))
  have v:=d x (mem_closedBall_iff_norm.2 (le_of_not_ge fun k=>z (by rw [ixtop k,gN])))
  --> v : ‖(1 + ‖x‖) ^ n * |solidHarmonic 0 0 (x - c)|‖ ≤ D
  rw [abs_mul,mul_left_comm,abs_div,abs_sq]
  --> ⊢ |gg a (ix ‖x - c‖)| / ‖x - c‖ ^ 2 * ((1 + ‖x‖) ^ n * |solidHarmonic 0 0 (x - c)|) ≤ C / rho 1 ^ 2 * |D|
  have:=rpos one_ne_zero
  --> this : 0 < rho 1
  exact mul_le_mul (by gcongr;exact h _) ((le_abs_self _).trans (v.trans (le_abs_self _))) (by positivity) (by positivity)
lemma orbn (a) (c:Space) (g0:gg a 0=0) (gN:gg a 48000=0):∫x,orb a (x-c)^2≤trc a:=by
  have R:Rapid (orb a):=by simpa using orbr a 0 g0 gN
  have i:Integrable fun x=>orb a x*orb a x:=by fun_prop
  rw [integral_sub_right_eq_self (fun x=>orb a x^2)]
  --> ⊢ ∫ (x : Space), orb a x ^ 2 ∂volume ≤ trc a
  simp only [sq];simp only [orb]
  --> ⊢ ∫ (x : Space), timesHarmonic (fun r => gg a (ix r) / r ^ 2) 0 0 x * timesHarmonic (fun r => gg a (ix r) / r ^ 2) 0 0 x ∂volume ≤ trc a
  rw [integral_timesHarmonic_mul_timesHarmonic (by simp) (by simp) i,if_pos ⟨rfl,rfl⟩]
  --> ⊢ ∫ (r : ℝ) in Set.Ioi 0, r ^ 2 * (gg a (ix r) / r ^ 2 * (gg a (ix r) / r ^ 2)) ≤ trc a
  let F (j:ℕ):ℝ:=if j=0 then 0 else gg a j^2/rho j^2
  have I (x y):IntervalIntegrable (fun r=>F (ix r)) volume x y:=by
    have:=((stl F (continuous_const (y:=1))).integrableOn_isCompact (isCompact_uIcc (a:=x) (b:=y))).intervalIntegrable
    --> this : IntervalIntegrable (fun r => F (ix r) * 1) volume x y
    simpa using this
  have e:trc a=∫r in rho 0..rho 48000,F (ix r):=by
    rw [←intervalIntegral.sum_integral_adjacent_intervals (fun _ _=>I _ _),trc]
    --> ⊢ (∑ j ∈ Finset.range 48000, (rho (j + 1) - rho j) * if j = 0 then 0 else gg a j ^ 2 / rho j ^ 2) = ∑ k ∈ Finset.range 48000, ∫ (x : ℝ) in rho k..rho (k + 1), F (ix x)
    refine Finset.sum_congr rfl fun j hj=>?_
    --> j : ℕ;  hj : j ∈ Finset.range 48000
    --> ⊢ ((rho (j + 1) - rho j) * …) = ∫ (x : ℝ) in rho j..rho (j + 1), F (ix x)
    rw [intervalIntegral.integral_of_le (rlt j).le,integral_Ioc_eq_integral_Ioo,setIntegral_congr_fun (g:=fun _=>F j) measurableSet_Ioo (fun r hr=>congrArg F (ixeq (Finset.mem_range.1 hj) hr)),setIntegral_const,Real.volume_real_Ioo_of_le (rlt j).le];/-> ⊢ ((rho (j + 1) - rho j) * if j = 0 then 0 else gg a j ^ 2 / rho j ^ 2) = (rho (j + 1) - rho j) • F j -/ rfl
  rw [e,r0,intervalIntegral.integral_of_le (rnn _),setIntegral_eq_of_subset_of_forall_diff_eq_zero (s:=Set.Ioc 0 (rho 48000)) measurableSet_Ioi Set.Ioc_subset_Ioi_self (fun r hr=>by simp [ixtop (le_of_not_ge fun k=>hr.2 ⟨hr.1,k⟩),gN])]
  --> ⊢ ∫ (x : ℝ) in Set.Ioc 0 (rho 48000), x ^ 2 * (gg a (ix x) / x ^ 2 * (gg a (ix x) / x ^ 2)) ∂volume ≤ ∫ (x : ℝ) in Set.Ioc 0 (rho 48000), F (ix x) ∂volume
  refine integral_mono_of_nonneg (.of_forall fun r=>mul_nonneg (sq_nonneg _) (mul_self_nonneg _)) (I _ _).1 ?_
  --> ⊢ (fun x => …) ≤ᵐ[volume.restrict (Set.Ioc 0 (rho 48000))] fun x => F (ix x)
  filter_upwards [ae_restrict_mem measurableSet_Ioc] with r hr
  --> r : ℝ;  hr : r ∈ Set.Ioc 0 (rho 48000)
  --> ⊢ r ^ 2 * (gg a (ix r) / r ^ 2 * (gg a (ix r) / r ^ 2)) ≤ F (ix r)
  simp only [F];split_ifs with z
  --> z : ix r = 0  ⊢ r ^ 2 * (gg a (ix r) / r ^ 2 * (gg a (ix r) / r ^ 2)) ≤ 0
  · simp [z,g0]
  --> z : ¬ix r = 0
  --> ⊢ r ^ 2 * (gg a (ix r) / r ^ 2 * (gg a (ix r) / r ^ 2)) ≤ gg a (ix r) ^ 2 / rho (ix r) ^ 2
  have:=rpos z
  --> this : 0 < rho (ix r)
  have:=hr.1
  --> this : 0 < r
  have:=(leix (ixle r) hr.1.le).1 le_rfl
  --> this : rho (ix r) ≤ r
  calc _=gg a (ix r)^2/r^2:=by field_simp
    _≤_:=div_le_div_of_nonneg_left (sq_nonneg _) (pow_pos (rpos z) 2) (pow_le_pow_left₀ (rnn _) this 2)
noncomputable def ww (a:ℕ) (x:Space):=ZZ a*(1/‖x-PP a‖-sof ‖x-PP a‖)
@[fun_prop] lemma www (a):Weight (ww a):=by unfold ww;simp only [sofe];/-> ⊢ Weight fun x => ZZ a * (1 / ‖x - PP a‖ - softCoulomb 0.894 ‖x - PP a‖) -/ fun_prop
lemma st3 (g:ℕ→ℝ) (c:Space) {f:Space→ℝ} (h:Integrable f):Integrable fun x=>g (ix ‖x-c‖)*f x:=by
  obtain ⟨C,k⟩:=stb g
  --> C : ℝ;  k : ∀ (r : ℝ), |g (ix r)| ≤ C
  exact h.bdd_mul ((stm g).comp (by fun_prop)).aestronglyMeasurable (.of_forall fun x=>k _)
lemma oneb (h:Geo.Facts) (u:Space→ℝ) (hu:Test u):-EE*∫y,u y^2≤form₁ (fun x=> -∑a∈Finset.range 7,ww a x) u u+∑a∈Finset.range 7,1*(∫y,orb a (y-PP a)*u y)^2:=by
  let D (a:ℕ) (x:Space):=th a (ix ‖x-PP a‖)*(gradSq u x/2)+pot (VV a) (ZZ a) ‖x-PP a‖*u x^2
  have I (a):Integrable (D a):=by
    refine (st3 (th a) _ (by unfold gradSq;fun_prop)).add ?_
    --> ⊢ Integrable (fun x => pot (VV a) (ZZ a) ‖x - PP a‖ * u x ^ 2) volume
    refine ((st3 (fun j=>if j=0 then 0 else VV a j) (PP a) (f:=fun x=>u x^2) (by fun_prop)).sub (st3 (fun j=>if j=0 then ZZ a else 0) (PP a) (f:=fun x=>1/‖x-PP a‖*u x^2) (by fun_prop))).congr (.of_forall fun x=>?_)
    --> x : Space
    --> ⊢ ((fun x => (if ix ‖x - PP a‖ = 0 then 0 else VV a (ix ‖x - PP a‖)) * u x ^ 2) - fun x => (if ix ‖x - PP a‖ = 0 then ZZ a else 0) * (1 / ‖x - PP a‖ * u x ^ 2)) x = … x
    simp only [pot,Pi.sub_apply];/-> ⊢ … - … = ((if ix ‖x - PP a‖ = 0 then 0 else VV a (ix ‖x - PP a‖)) - (if ix ‖x - PP a‖ = 0 then ZZ a else 0) / ‖x - PP a‖) * u x ^ 2 -/ ring
  have C (a) (ha:a<7) (l) (hl:l<2):Cert (th a) (VV a) (gg a) (aa l a) (bb l a) (cc l a) (ZZ a) l:=h.1 a ha l hl
  have A (a) (ha:a∈Finset.range 7):-(∫y,orb a (y-PP a)*u y)^2≤∫x,D a x:=by
    rw [Finset.mem_range] at ha
    --> ha : a < 7
    have tp j (hj:j≤48000):=(h.2.1 a ha j (by omega)).1
    --> tp : ∀ j ≤ 48000, 0 < th a j
    have c:=C a ha 0 (by norm_num)
    --> c : Cert (th a) (VV a) (gg a) (aa 0 a) (bb 0 a) (cc 0 a) (ZZ a) 0
    have R:=orbr a (PP a) c.1.2.2.1 c.1.2.2.2.1
    --> R : Rapid fun x => orb a (x - PP a)
    have i:Integrable fun y=>orb a (y-PP a)*u y:=(by intro f hf;fun_prop:∀f:Space→ℝ,Rapid f→Integrable fun y=>f y*u y) _ R
    refine le_trans ?_ (sum_radialEnergy_le (w:=fun r=>th a (ix r)) (PP a) 1 hu (fun r _=>(tp _ (ixle r)).le) (by simpa using stl (th a) (continuous_const (y:=1))) (potl (VV a) (ZZ a)) (stm _) ((stm fun j=>if j=0 then 0 else VV a j).sub ((stm fun j=>if j=0 then ZZ a else 0).div measurable_id)) fun R hR=>by simpa [cc] using (C a ha 1 (by norm_num)).le tp hR)
    --> ⊢ … ≤ ∑ l ∈ Finset.range 1, ∑ m ∈ Finset.Icc (-↑l) ↑l, radialEnergy (fun r => th a (ix r)) (pot (VV a) (ZZ a)) l (partialWave (PP a) l m u)
    have k:=c.le tp (test_partialWave hu (PP a) 0 0)
    --> k : cc 0 a 48000 * (∫ (r : ℝ) in Set.Ioi 0, gg a (ix r) * partialWave (PP a) 0 0 u r) ^ 2 ≤ radialEnergy (fun r => th a (ix r)) (pot (VV a) (ZZ a)) 0 (partialWave (PP a) 0 0 u)
    unfold orb
    --> ⊢ -(∫ (y : Space), timesHarmonic (fun r => gg a (ix r) / r ^ 2) 0 0 (y - PP a) * u y) ^ 2 ≤ …
    rw [integral_timesHarmonic_mul _ i,setIntegral_congr_fun (g:=fun r=>gg a (ix r)*partialWave (PP a) 0 0 u r) measurableSet_Ioi (fun r (hr:0<r)=>by dsimp only;/-> r : ℝ;  hr : 0 < r  ⊢ r ^ 2 * (gg a (ix r) / r ^ 2 * partialWave (PP a) 0 0 u r) = gg a (ix r) * partialWave (PP a) 0 0 u r -/ field_simp)]
    --> ⊢ -(∫ (x : ℝ) in Set.Ioi 0, gg a (ix x) * partialWave (PP a) 0 0 u x ∂volume) ^ 2 ≤ …
    simpa [h.2.2.1 a ha] using k
  have S:=Finset.sum_le_sum A
  --> S : ∑ i ∈ Finset.range 7, -(∫ (y : Space), orb i (y - PP i) * u y) ^ 2 ≤ ∑ i ∈ Finset.range 7, ∫ (x : Space), D i x
  rw [←integral_finsetSum _ fun a _=>I a,Finset.sum_neg_distrib] at S
  --> S : -∑ x ∈ Finset.range 7, (∫ (y : Space), orb x (y - PP x) * u y) ^ 2 ≤ ∫ (a : Space), ∑ i ∈ Finset.range 7, D i a
  have:∫x,∑a∈Finset.range 7,D a x≤form₁ (fun x=> -∑a∈Finset.range 7,ww a x) u u+EE*∫y,u y^2:=by
    rw [form₁,←integral_const_mul,←integral_add (by fun_prop) (by fun_prop)]
    --> ⊢ … ≤ ∫ (a : Space), ∑ k, pd (unit k) u a * pd (unit k) u a / 2 + (-∑ a_1 ∈ Finset.range 7, ww a_1 a) * (u a * u a) + EE * u a ^ 2
    refine integral_mono (integrable_finsetSum _ fun a _=>I a) (by fun_prop) fun x=>?_
    --> x : Space
    --> ⊢ ∑ a ∈ Finset.range 7, D a x ≤ ∑ k, pd (unit k) u x * pd (unit k) u x / 2 + (-∑ a ∈ Finset.range 7, ww a x) * (u x * u x) + EE * u x ^ 2
    have p (a) (ha:a∈Finset.range 7):pot (VV a) (ZZ a) ‖x-PP a‖≤ sh a (ix ‖x-PP a‖)-ww a x:=by
      rw [Finset.mem_range] at ha
      --> ha : a < 7
      have z:=(C a ha 0 (by norm_num)).1.2.2.2.2.2.1.le
      --> z : 0 ≤ ZZ a
      unfold pot VV ww;split_ifs with k
      --> k : ix ‖x - PP a‖ = 0
      --> ⊢ 0 - ZZ a / ‖x - PP a‖ ≤ sh a (ix ‖x - PP a‖) - ZZ a * (1 / ‖x - PP a‖ - sof ‖x - PP a‖)
      · rw [k];/-> ⊢ 0 - ZZ a / ‖x - PP a‖ ≤ sh a 0 - ZZ a * (1 / ‖x - PP a‖ - sof ‖x - PP a‖) -/ linear_combination (h.2.1 a ha 0 (by norm_num)).2+mul_nonneg z (sofn ‖x-PP a‖)
      --> k : ¬ix ‖x - PP a‖ = 0
      --> ⊢ sh a (ix ‖x - PP a‖) - ZZ a * (1 / rho (ix ‖x - PP a‖) - sof (rho (ix ‖x - PP a‖))) - 0 / ‖x - PP a‖ ≤ sh a (ix ‖x - PP a‖) - ZZ a * (1 / ‖x - PP a‖ - sof ‖x - PP a‖)
      · linear_combination mul_le_mul_of_nonneg_left (wan (rpos k) ((leix (ixle _) (norm_nonneg (x-PP a))).1 le_rfl)) z
    have q:=Finset.sum_le_sum p
    --> q : ∑ i ∈ Finset.range 7, pot (VV i) (ZZ i) ‖x - PP i‖ ≤ ∑ i ∈ Finset.range 7, (sh i (ix ‖x - PP i‖) - ww i x)
    rw [Finset.sum_sub_distrib] at q
    --> q : … ≤ ∑ x_1 ∈ Finset.range 7, sh x_1 (ix ‖x - PP x_1‖) - ∑ x_1 ∈ Finset.range 7, ww x_1 x
    obtain ⟨a,b⟩:=geo h x
    --> a : ∑ a ∈ Finset.range 7, th a (ix ‖x - PP a‖) ≤ 1
    --> b : ∑ a ∈ Finset.range 7, sh a (ix ‖x - PP a‖) ≤ EE
    have a:=mul_le_mul_of_nonneg_right a (show 0≤gradSq u x/2 by unfold gradSq;/-> ⊢ 0 ≤ (∑ k, pd (unit k) u x ^ 2) / 2 -/ positivity)
    --> a : (∑ a ∈ Finset.range 7, th a (ix ‖x - PP a‖)) * (gradSq u x / 2) ≤ 1 * (gradSq u x / 2)
    simp only [D,Finset.sum_add_distrib,←Finset.sum_mul,←Finset.sum_div,←sq,gradSq] at a ⊢
    --> a : … * ((∑ k, pd (unit k) u x ^ 2) / 2) ≤ 1 * ((∑ k, pd (unit k) u x ^ 2) / 2)
    --> ⊢ (∑ i ∈ Finset.range 7, th i (ix ‖x - PP i‖)) * ((∑ k, pd (unit k) u x ^ 2) / 2) + (∑ i ∈ Finset.range 7, pot (VV i) (ZZ i) ‖x - PP i‖) * u x ^ 2 ≤ (∑ k, pd (unit k) u x ^ 2) / 2 + (-∑ a ∈ Finset.range 7, ww a x) * u x ^ 2 + EE * u x ^ 2
    linear_combination a+u x^2*q+u x^2*b
  simp only [one_mul];/-> ⊢ -EE * ∫ (y : Space), u y ^ 2 ≤ … + ∑ x ∈ Finset.range 7, (∫ (y : Space), orb x (y - PP x) * u y) ^ 2 -/ linarith
lemma ons (x:Config 16) (h:∀i j,i≠j→x i≠x j):con+∑i,-∑a∈Finset.range 7,ww a (x i)≤coulomb nuclei x+nuclearRepulsion nuclei:=by
  have k:=(posKernel_softCoulomb_sub (μ:=0.894) (ν:=0) (by norm_num)).onsager x (Finset.range 7) ZZ PP
  --> k : ∑ i, (∑ a ∈ Finset.range 7, ZZ a * (softCoulomb 0.894 ‖x i - PP a‖ - softCoulomb 0 ‖x i - PP a‖) - (softCoulomb 0.894 ‖x i - x i‖ - softCoulomb 0 ‖x i - x i‖) / 2) - (∑ a ∈ Finset.range 7, ∑ b ∈ Finset.range 7, ZZ a * (softCoulomb 0.894 ‖PP a - PP b‖ - softCoulomb 0 ‖PP a - PP b‖) * ZZ b) / 2 ≤ ∑ i, ∑ j < i, (softCoulomb 0.894 ‖x i - x j‖ - softCoulomb 0 ‖x i - x j‖)
  have z (r):softCoulomb 0 r=0:=by simp [softCoulomb]
  have d (a b):(if a=b then 0 else √(∑k∈Finset.range 3,(XX a k-XX b k)^2))=‖PP a-PP b‖:=by
    split_ifs with e
    --> e : a = b  ⊢ 0 = ‖PP a - PP b‖
    · simp [e]
    --> e : ¬a = b  ⊢ √(∑ k ∈ Finset.range 3, (XX a k - XX b k) ^ 2) = ‖PP a - PP b‖
    · simp [EuclideanSpace.norm_eq,PP,Fin.sum_univ_three,Finset.sum_range_succ]
  simp only [z,sub_zero] at k
  --> k : ∑ x_1, (∑ x_2 ∈ Finset.range 7, ZZ x_2 * softCoulomb 0.894 ‖x x_1 - PP x_2‖ - softCoulomb 0.894 ‖x x_1 - x x_1‖ / 2) - (∑ x ∈ Finset.range 7, ∑ x_1 ∈ Finset.range 7, ZZ x * softCoulomb 0.894 ‖PP x - PP x_1‖ * ZZ x_1) / 2 ≤ ∑ x_1, ∑ x_2 < x_1, softCoulomb 0.894 ‖x x_1 - x x_2‖
  have k:=k.trans (Finset.sum_le_sum fun i _=>Finset.sum_le_sum fun j hj=>softCoulomb_le _ (norm_pos_iff.2 (sub_ne_zero.2 (h i j (Finset.mem_Iio.1 hj).ne'))))
  --> k : … ≤ ∑ i, ∑ i_1 < i, 1 / ‖x i - x i_1‖
  simp only [con,d,coulomb,nsum,nrep,ww,←sofe,mul_sub,mul_one_div,Finset.sum_sub_distrib,Finset.sum_neg_distrib,sub_self,norm_zero,Finset.sum_const,Finset.card_univ,Fintype.card_fin,nsmul_eq_mul,Nat.cast_ofNat] at k ⊢
  --> k : ∑ x_1, ∑ x_2 ∈ Finset.range 7, ZZ x_2 * sof ‖x x_1 - PP x_2‖ - 16 * (sof 0 / 2) - (∑ x ∈ Finset.range 7, ∑ x_1 ∈ Finset.range 7, ZZ x * sof ‖PP x - PP x_1‖ * ZZ x_1) / 2 ≤ ∑ i, ∑ i_1 < i, 1 / ‖x i - x i_1‖
  --> ⊢ rep - 8 * sof 0 - (∑ x ∈ Finset.range 7, ∑ x_1 ∈ Finset.range 7, ZZ x * sof ‖PP x - PP x_1‖ * ZZ x_1) / 2 + -(∑ x_1, ∑ x_2 ∈ Finset.range 7, ZZ x_2 / ‖x x_1 - PP x_2‖ - ∑ x_1, ∑ x_2 ∈ Finset.range 7, ZZ x_2 * sof ‖x x_1 - PP x_2‖) ≤ ∑ x_1, ∑ j < x_1, 1 / ‖x x_1 - x j‖ - ∑ x_1, ∑ a ∈ Finset.range 7, ZZ a / ‖x x_1 - PP a‖ + rep
  linarith
lemma loww (h:Geo.Facts):lower≤quantity:=by
  refine (regular_molecule 16 8 nuclei).le_groundEnergy_iff_states.2 fun ψ ⟨a,b,P,n⟩=>?_
  --> ψ : (Fin 16 → Space) → ℝ;  x✝ : (molecule 16 8 nuclei).IsState ψ;  a : ContDiff ℝ (↑⊤) ψ
  --> b : HasCompactSupport ψ;  P : (molecule 16 8 nuclei).Allowed ψ
  --> n : ∫ (x : Fin 16 → Space), ψ x ^ 2 = 1  ⊢ lower ≤ (molecule 16 8 nuclei).energy ψ
  have t:Test ψ:=⟨a,b⟩
  have g a (ha:a∈Finset.range 7):=(h.1 a (Finset.mem_range.1 ha) 0 (by norm_num)).1.2.2
  --> g : ∀ a ∈ Finset.range 7, gg a 0 = 0 ∧ gg a 48000 = 0 ∧ 0 ≤ VV a 48000 ∧ 0 < ZZ a ∧ 2 * ZZ a * rho 1 ≤ th a 0 ∧ aa 0 a 1 ≤ -ZZ a * rho 1 ^ 2
  have F s:=filling_squares (up:=8) (w:=fun _=>1) s (by norm_num) P t (by fun_prop) (fun a ha=>orbr a (PP a) (g a ha).1 (g a ha).2.1) (fun _ _=>zero_le_one) (oneb h)
  --> F : ∀ (s : ℕ), (↑(spinCount 16 8 s) * -EE - ∑ a ∈ Finset.range 7, 1 * ∫ (y : Space), orb a (y - PP a) ^ 2) * ∫ (x : Config 16), ψ x ^ 2 ≤ ∑ i with spin 8 i = s, ((∫ (x : Config 16), gradSqOf i ψ x) / 2 + ∫ (x : Config 16), (-∑ a ∈ Finset.range 7, ww a (x i)) * ψ x ^ 2)
  have k:=add_spins (F 0) (F 1)
  --> k : ((↑(spinCount 16 8 0) * -EE - ∑ a ∈ Finset.range 7, 1 * ∫ (y : Space), orb a (y - PP a) ^ 2) * ∫ (x : Config 16), ψ x ^ 2) + (↑(spinCount 16 8 1) * -EE - ∑ a ∈ Finset.range 7, 1 * ∫ (y : Space), orb a (y - PP a) ^ 2) * ∫ (x : Config 16), ψ x ^ 2 ≤ ∑ i, ((∫ (x : Config 16), gradSqOf i ψ x) / 2 + ∫ (x : Config 16), (-∑ a ∈ Finset.range 7, ww a (x i)) * ψ x ^ 2)
  have T:=Finset.sum_le_sum fun a ha=>orbn a (PP a) (g a ha).1 (g a ha).2.1
  --> T : ∑ i ∈ Finset.range 7, ∫ (x : Space), orb i (x - PP i) ^ 2 ≤ ∑ i ∈ Finset.range 7, trc i
  have W:Weight (molecule 16 8 nuclei).potential:=by cases regular_molecule 16 8 nuclei;/-> weight✝ : Weight (molecule 16 8 nuclei).potential;  sector✝ : Sector (molecule 16 8 nuclei).Allowed;  bounded✝ : ∃ E, AtLeast (molecule 16 8 nuclei) E -/ first | assumption | fun_prop
  have I (i:Fin 16):Integrable fun x:Config 16=>(-∑a∈Finset.range 7,ww a (x i))*ψ x^2:=by simp only [ww,sofe];/-> ⊢ Integrable (fun x => (-∑ a ∈ Finset.range 7, ZZ a * (1 / ‖x i - PP a‖ - softCoulomb 0.894 ‖x i - PP a‖)) * ψ x ^ 2) volume -/ fun_prop
  have J:=integrable_finsetSum Finset.univ fun i _=>I i
  --> J : Integrable (fun a => ∑ i, (-∑ a_1 ∈ Finset.range 7, ww a_1 (a i)) * ψ a ^ 2) volume
  have c:Integrable fun x=>con*ψ x^2:=by fun_prop
  have V:∫x,(con*ψ x^2+∑i,(-∑a∈Finset.range 7,ww a (x i))*ψ x^2)≤∫x,(molecule 16 8 nuclei).potential x*ψ x^2:=by
    refine integral_mono_ae (c.add J) (by fun_prop) ?_
    --> ⊢ (fun x => …) ≤ᵐ[volume] fun x => …
    filter_upwards [ae_distinct (N:=16)] with x hx
    --> x : Fin 16 → Space;  hx : ∀ (i j : Fin 16), i ≠ j → x i ≠ x j
    --> ⊢ con * ψ x ^ 2 + ∑ i, (-∑ a ∈ Finset.range 7, ww a (x i)) * ψ x ^ 2 ≤ (molecule 16 8 nuclei).potential x * ψ x ^ 2
    rw [←Finset.sum_mul,←add_mul]
    --> ⊢ (con + ∑ i, -∑ a ∈ Finset.range 7, ww a (x i)) * ψ x ^ 2 ≤ (molecule 16 8 nuclei).potential x * ψ x ^ 2
    exact mul_le_mul_of_nonneg_right (ons x hx) (sq_nonneg _)
  rw [integral_add c J,integral_const_mul,integral_finsetSum _ fun i _=>I i,n] at V
  --> V : con * 1 + ∑ i, ∫ (a : Config 16), (-∑ a_1 ∈ Finset.range 7, ww a_1 (a i)) * ψ a ^ 2 ≤ …
  rw [energy_eq W (by fun_prop)]
  --> ⊢ lower ≤ ∑ i, (∫ (x : Config 16), gradSqOf i ψ x) / (2 * (molecule 16 8 nuclei).mass i) + ∫ (x : Fin 16 → Space), (molecule 16 8 nuclei).potential x * ψ x ^ 2
  simp only [show ∀i,(molecule 16 8 nuclei).mass i=1 from fun _=>rfl,mul_one]
  --> ⊢ lower ≤ ∑ x, (∫ (x_1 : Config 16), gradSqOf x ψ x_1) / 2 + …
  simp only [n,show spinCount 16 8 0=8 from rfl,show spinCount 16 8 1=8 from rfl,one_mul,Finset.sum_add_distrib,Nat.cast_ofNat] at k
  --> k : (8 * -EE - ∑ x ∈ Finset.range 7, ∫ (y : Space), orb x (y - PP x) ^ 2) * 1 + (8 * -EE - ∑ x ∈ Finset.range 7, ∫ (y : Space), orb x (y - PP x) ^ 2) * 1 ≤ ∑ x, (∫ (x_1 : Config 16), gradSqOf x ψ x_1) / 2 + ∑ x, ∫ (x_1 : Config 16), (-∑ a ∈ Finset.range 7, ww a (x_1 x)) * ψ x_1 ^ 2
  unfold lower;/-> ⊢ con - 16 * EE - 2 * ∑ a ∈ Finset.range 7, trc a ≤ … -/ linarith
end

-- Module Main
def Main.Facts : Prop :=
  ((-(66.4676 : ℝ)) ≤ (Numerics.«lower»)) ∧
  ((Numerics.«upper») < (-(49.0518 : ℝ))) ∧
  True
theorem Facts.Up (h : _root_.Facts) : Up.Facts :=
  ⟨h.1, h.2.1, trivial⟩
theorem Facts.Geo (h : _root_.Facts) : Geo.Facts := …  -- left out, as it's much like another proof
theorem Facts.Main (h : _root_.Facts) : Main.Facts :=
  ⟨h.2.2.2.2.2.2.2.2.2.1, h.2.2.2.2.2.2.2.2.2.2.1, trivial⟩
section
theorem main : Facts → Claim (-66.4676) ∧ ¬Claim (-49.0518) := fun h => by
  --> ⊢ Claim (-66.4676) ∧ ¬Claim (-49.0518)
  have a:=loww h.Geo
  --> a : Numerics.lower ≤ quantity
  have b:=upp h.Up
  --> b : quantity ≤ Numerics.upper
  obtain ⟨c,d,-⟩:=h.Main
  --> c : -66.4676 ≤ Numerics.lower;  d : Numerics.upper < -49.0518
  unfold Claim
  --> ⊢ -66.4676 ≤ quantity ∧ ¬-49.0518 ≤ quantity
  exact ⟨by linarith,by intro k;/-> k : -49.0518 ≤ quantity  ⊢ False -/ linarith⟩
end
```
